# Be₂²⁺: second level: bounds proved in Lean

## Problem

I want rigorous lower and upper bounds on the second lowest energy level, in hartree, of Be₂²⁺ with its nuclei 2.8 bohr apart, among states with the symmetry ¹Σu⁺ (total spin 0, orbital angular momentum 0 about the axis, even under reflection in a plane that contains the axis, odd under inversion). Each multiplet counts as one level. The Hamiltonian is the nonrelativistic Coulomb one, with fixed point nuclei, and the energy includes their repulsion. The Lean file below gives their positions in bohr.

## Result

The exact value is between -40.7361 and -27.6753. The bounds differ by 32% of the size of the lower one.

## The claim in Lean 4

```lean
import Mathlib

open MeasureTheory

abbrev Space := EuclideanSpace ℝ (Fin 3)

/-- `N` quantum particles: their masses, their potential energy, and a condition on their wave function. -/
structure Particles (N : ℕ) where
  mass : Fin N → ℝ
  potential : (Fin N → Space) → ℝ
  Allowed : ((Fin N → Space) → ℝ) → Prop

def Particles.IsState {N : ℕ} (S : Particles N) (ψ : (Fin N → Space) → ℝ) : Prop :=
  ContDiff ℝ (⊤ : ℕ∞) ψ ∧ HasCompactSupport ψ ∧ S.Allowed ψ ∧ ∫ x, ψ x ^ 2 = 1

noncomputable def kinetic {N : ℕ} (mass : Fin N → ℝ) (ψ : (Fin N → Space) → ℝ)
    (x : Fin N → Space) : ℝ :=
  ∑ i, ∑ k, fderiv ℝ ψ x (Pi.single i (EuclideanSpace.single k 1)) ^ 2 / (2 * mass i)

noncomputable def Particles.energy {N : ℕ} (S : Particles N) (ψ : (Fin N → Space) → ℝ) : ℝ :=
  ∫ x, (kinetic S.mass ψ x + S.potential x * ψ x ^ 2)

noncomputable def Particles.groundEnergy {N : ℕ} (S : Particles N) : ℝ :=
  sInf (S.energy '' {ψ | S.IsState ψ})

/-- The Pauli principle for electrons, of which the first `up` have spin up and the rest spin down. -/
def Pauli {N : ℕ} (up : ℕ) (ψ : (Fin N → Space) → ℝ) : Prop :=
  ∀ i j : Fin N, i ≠ j → (i.val < up ↔ j.val < up) → ∀ x, ψ (x ∘ Equiv.swap i j) = -ψ x

/-- The Coulomb energy of electrons at `x`, among nuclei given as (charge, position). -/
noncomputable def coulomb {N : ℕ} (nuclei : List (ℝ × Space)) (x : Fin N → Space) : ℝ :=
  ∑ i, ((∑ j ∈ Finset.Iio i, 1 / ‖x i - x j‖) - (nuclei.map fun n => n.1 / ‖x i - n.2‖).sum)

/-- The Coulomb repulsion of the nuclei, with each pair counted once. -/
noncomputable def nuclearRepulsion : List (ℝ × Space) → ℝ
  | [] => 0
  | n :: rest => (rest.map fun m => n.1 * m.1 / ‖n.2 - m.2‖).sum + nuclearRepulsion rest

/-- `N` electrons, `up` of them with spin up, among fixed nuclei. -/
noncomputable def molecule (N up : ℕ) (nuclei : List (ℝ × Space)) : Particles N where
  mass _ := 1
  potential x := coulomb nuclei x + nuclearRepulsion nuclei
  Allowed := Pauli up

/-- The same particles, with a further condition on their wave function. -/
def Particles.restrict {N : ℕ} (S : Particles N) (P : ((Fin N → Space) → ℝ) → Prop) : Particles N :=
  { S with Allowed := fun ψ => S.Allowed ψ ∧ P ψ }

/-- The same particles, with `V` added to their potential energy. -/
def Particles.perturb {N : ℕ} (S : Particles N) (V : (Fin N → Space) → ℝ) : Particles N :=
  { S with potential := fun x => S.potential x + V x }

/-- The energy levels, by the min-max principle. They are counted from 0, with multiplicity. -/
noncomputable def Particles.level {N : ℕ} (S : Particles N) (k : ℕ) : ℝ :=
  sInf {E | ∃ ψ : Fin (k + 1) → (Fin N → Space) → ℝ, ∀ c : Fin (k + 1) → ℝ, ∑ a, c a ^ 2 = 1 →
    S.IsState (∑ a, c a • ψ a) ∧ S.energy (∑ a, c a • ψ a) ≤ E}

noncomputable def mean {N : ℕ} (f ψ : (Fin N → Space) → ℝ) : ℝ :=
  ∫ x, f x * ψ x ^ 2

/-- The value of `A` in the ground state, or its least value if there are several: the lower limit of
`A ψ` as the energy of `ψ` tends to the lowest. -/
noncomputable def Particles.groundValue {N : ℕ} (S : Particles N) (A : ((Fin N → Space) → ℝ) → ℝ) : ℝ :=
  sSup {a | ∃ ε > 0, ∀ ψ, S.IsState ψ → S.energy ψ ≤ S.groundEnergy + ε → a ≤ A ψ}

/-- Fock's condition that the spin can't be raised. With `Pauli up`, it makes the total spin exactly `up - N / 2`. -/
def PureSpin {N : ℕ} (up : ℕ) (ψ : (Fin N → Space) → ℝ) : Prop :=
  ∀ j : Fin N, up ≤ j.val → ∀ x, ψ x = ∑ i : Fin N with i.val < up, ψ (x ∘ Equiv.swap i j)

/-- Applying `g` to all the positions at once multiplies `ψ` by `s`. -/
def HasSign {N : ℕ} (g : Space → Space) (s : ℝ) (ψ : (Fin N → Space) → ℝ) : Prop :=
  ∀ x, ψ (g ∘ x) = s * ψ x

noncomputable def rotateAboutZ (θ : ℝ) (r : Space) : Space :=
  !₂[Real.cos θ * r 0 - Real.sin θ * r 1, Real.sin θ * r 0 + Real.cos θ * r 1, r 2]

/-- `ψ` combines only the total orbital angular momenta `m` and `-m` about the z axis. -/
def HasAxialMomentum {N : ℕ} (m : ℕ) (ψ : (Fin N → Space) → ℝ) : Prop :=
  ∀ θ x, ψ (rotateAboutZ θ ∘ x) + ψ (rotateAboutZ (-θ) ∘ x) = 2 * Real.cos (m * θ) * ψ x

noncomputable def nuclei : List (ℝ × Space) :=
  [(4, !₂[0, 0, -1.4]), (4, !₂[0, 0, 1.4])]

noncomputable def states : Particles 6 :=
  (molecule 6 3 nuclei).restrict fun ψ =>
    PureSpin 3 ψ ∧
    HasAxialMomentum 0 ψ ∧
    HasSign (fun r => !₂[r 0, -r 1, r 2]) 1 ψ ∧
    HasSign (fun r => -r) (-1) ψ

noncomputable def quantity : ℝ :=
  states.level 1

def Claim (bound : ℝ) : Prop :=
  bound ≤ quantity
```

## Numerical facts

These assertions were checked in ball arithmetic. The proof assumes them, as the proposition `Facts` about exact real numbers, with their definitions in the namespace `Numerics`. A body of `...` stands for an array in the certificate.

```python
def al(i:Nat)->Real: ...
def ze(i:Nat)->Real: ...
def co(o:Nat,i:Nat)->Real: ...
def cc(i:Nat)->Real: ...
def ff(i:Nat)->Real: ...
def gg(i:Nat)->Real: ...
def kk(i:Nat)->Real: ...
def pl(i:Nat)->Real: ...
def ph(i:Nat)->Real: ...
def aa(i:Nat)->Real: ...
def par(i:Nat)->Real: ...
def vol(p:Real)->Real:
    return sqrt(pi/p)**3
def cen(i:Nat,j:Nat)->Real:
    return (al(i)*ze(i)+al(j)*ze(j))/(al(i)+al(j))
@table(6,6,20,20)
def den(a:Nat,b:Nat,i:Nat,j:Nat)->Real:
    return co(a,i)*co(b,j)*exp(-(al(i)*al(j)/(al(i)+al(j)))*(ze(i)-ze(j))**2)
def cb(q:Real,d:Real)->Real:
    return 2/sqrt(pi)*sqrt(q)*boys(0,q*d)
@table(6,6)
def ov(a:Nat,b:Nat)->Real:
    return sum(den(a,b,i,j)*vol(al(i)+al(j)) for i in range(20) for j in range(20))
def nu(a:Nat,b:Nat,z:Real)->Real:
    return sum(den(a,b,i,j)*(vol(al(i)+al(j))*cb(al(i)+al(j),(cen(i,j)-z)**2)) for i in range(20) for j in range(20))
@table(6,6)
def nuc(a:Nat,b:Nat)->Real:
    return 4*nu(a,b,-1.4)+4*nu(a,b,1.4)
@table(6,6,3)
def ki(a:Nat,b:Nat,k:Nat)->Real:
    return sum(den(a,b,i,j)*(4*al(i)*al(j)*(vol(al(i)+al(j))*(1/(2*(al(i)+al(j)))+((cen(i,j)-ze(i))*(cen(i,j)-ze(j)) if k==2 else 0)))) for i in range(20) for j in range(20))
def er(p:Real,q:Real,d:Real)->Real:
    return vol(p)*vol(q)*cb(p*q/(p+q),d)
@table(20,20,20,20)
def ep(i:Nat,j:Nat,k:Nat,l:Nat)->Real:
    return er(al(i)+al(j),al(k)+al(l),(cen(i,j)-cen(k,l))**2)
@table(6,6,6,6)
def ee(a:Nat,b:Nat,c:Nat,d:Nat)->Real:
    return sum(den(a,b,i,j)*sum(den(c,d,k,l)*ep(i,j,k,l) for k in range(20) for l in range(20)) for i in range(20) for j in range(20))
def pick(p:Nat,i:Nat,v:Nat)->Nat:
    return v if (p//2+i*(1+p%2))%3==2 else (p//2+i*(1+p%2))%3
def oc(a:Nat,m:Nat,i:Nat)->Nat:
    return pick(m%6,i,2+2*a+m//36) if i<3 else pick(m//6%6,i,3+2*a-m//36)
def sg(m:Nat)->Real:
    return (-1)**(m+m//6)
def one(a:Nat,b:Nat,m:Nat,n:Nat,i:Nat,j:Nat)->Real:
    return prod(1 if l==i or l==j else ov(oc(a,m,l),oc(b,n,l)) for l in range(6))
def el(a:Nat,b:Nat,m:Nat,n:Nat)->Real:
    return sum(0.5*(ki(oc(a,m,i),oc(b,n,i),k)*one(a,b,m,n,i,i)) for i in range(6) for k in range(3))+sum(sum(ee(oc(a,m,i),oc(b,n,i),oc(a,m,j),oc(b,n,j))*one(a,b,m,n,i,j) if j<i else 0 for j in range(6))-nuc(oc(a,m,i),oc(b,n,i))*one(a,b,m,n,i,i) for i in range(6))+(40/7-par(0))*prod(ov(oc(a,m,l),oc(b,n,l)) for l in range(6))
def ham(a:Nat,b:Nat)->Real:
    return sum(sg(m)*sg(n)*el(a,b,m,n) for m in range(72) for n in range(72))
def PP(t:Real)->Real:
    return sum(cc(k)*cos(3*real(k)*t) for k in range(40))
def PD(t:Real)->Real:
    return sum(-(cc(k)*(3*real(k)))*sin(3*real(k)*t) for k in range(40))
e0=sum(abs(cc(k))*(3*real(k))/1000000 for k in range(40))
e1=sum(abs(-(cc(k)*(3*real(k))))*(3*real(k))/1000000 for k in range(40))
def tt(n:Nat)->Real:
    return real(n)/1000000
def XX(n:Nat)->Real:
    return min((PD(tt(n))-e1)*(1-tt(n+1))**2,(PD(tt(n))-e1)*(1-tt(n))**2)/2-ph(n//100)**2/2-aa(n//100)
@table(10000)
def lo(i:Nat)->Real:
    return real(i)/(10000-real(i))
def hi(i:Nat)->Real:
    return lo(i+1) if i<9999 else 0
def UU(i:Nat,j:Nat)->Real:
    return min(1,max((hi(i)**2+hi(j)**2-7.84)/(2*lo(i)*lo(j)),(hi(i)**2+hi(j)**2-7.84)/(2*hi(i)*hi(j)))) if 0<i and i<9999 and 0<j and j<9999 else 1
@table(10000)
def WW(i:Nat)->Real:
    return par(1)*ff(i)+par(2)*gg(i)-(ff(i)**2+gg(i)**2+kk(i)**2*hi(i)**2)/2
assert all(0<al(i) and al(19-i)==al(i) and ze(19-i)==-ze(i) and all(co(o,19-i)==(-1)**o*co(o,i) for o in range(6)) for i in range(20))
assert ham(0,0)<0 and ham(0,1)**2<ham(0,0)*ham(1,1)
assert all(0<=pl(n//100) and pl(n//100)<=PP(tt(n))-e0 and PP(tt(n))+e0<=ph(n//100) and PD(tt(n))+e1<=4*pl(n//100) and all(0<=tt(n+s)*XX(n)+(pl(n//100)-4)*(1-tt(n+s)) for s in range(2)) for n in range(1000000))
assert ff(9999)==0 and gg(9999)==0 and kk(9999)==0
assert all(0<=kk(i) and gg(i)*gg(j)*(2.8+hi(i)+hi(j))<=1 and 8*(ff(i)*ff(j)+gg(i)*gg(j)+kk(i)*kk(j)*(hi(i)**2+hi(j)**2)/2)**3<=27*(kk(i)*kk(j)) for i in range(10000) for j in range(10000))
assert all(j<i or (j<9999 and hi(i)+hi(j)<2.79999999977) or (i<9999 and hi(i)+2.80000000023<lo(j)) or par(3)<=aa(i)+aa(j)+WW(i)-max(UU(i,j)*(pl(i)*pl(j)),UU(i,j)*(ph(i)*ph(j))) for i in range(10000) for j in range(10000))
assert par(0)<-27.6753 and -40.7361<=6*par(3)-par(1)**2-par(2)**2/2+40/7
```

The certificate's arrays, by value or by size: al: 20; ze: 20; co: 6 × 20; cc: 40; ff: 10000; gg: 10000; kk: 10000; pl: 10000; ph: 10000; aa: 10000; par = [-27.6753, 3.2528998400905986, 3.0365498889049913, -5.209771817792567].

## Proof

Comments that start with `-->` or `/->` are Lean's own output: what is new in the first goal and its hypotheses before the next tactic, apart from very long entries. In them, … is a subterm that hasn't changed since that goal or hypothesis was last shown.

```lean
noncomputable section
open Numerics Real Finset Filter Topology
abbrev X := Fin 6 → Space
def C (z:ℝ) : Space := !₂[0,0,z]
lemma ns (y:Space) : ‖y‖^2=y 0^2+y 1^2+y 2^2 := by simp [EuclideanSpace.norm_sq_eq,Fin.sum_univ_three]
section
variable {α β:Type} [MeasureSpace α] [MeasureSpace β] {f g:α→ℝ} {a b:ℝ}
structure HI (f:α→ℝ) (a:ℝ) : Prop where
 i : Integrable f
 e : ∫ x,f x=a
lemma HI.add (h:HI f a) (k:HI g b) : HI (fun x=>f x+g x) (a+b) := ⟨h.i.add k.i,by rw [integral_add h.i k.i,h.e,k.e]⟩
lemma HI.sub (h:HI f a) (k:HI g b) : HI (fun x=>f x-g x) (a-b) := ⟨h.i.sub k.i,by rw [integral_sub h.i k.i,h.e,k.e]⟩
lemma HI.mul (h:HI f a) (c:ℝ) : HI (fun x=>c*f x) (c*a) := ⟨h.i.const_mul c,by rw [integral_const_mul,h.e]⟩
lemma HI.to (h:HI f a) (k:∀x,f x=g x) (e:a=b) : HI g b := by rwa [←funext k,←e]
lemma HI.sum {ι:Type} (s:Finset ι) {f:ι→α→ℝ} {a:ι→ℝ} (h:∀i∈s,HI (f i) (a i)) : HI (fun x=>∑i∈s,f i x) (∑i∈s,a i) := …  -- left out, as it's much like another proof
lemma HI.comp (h:HI f a) (e:β≃ᵐα) (m:MeasurePreserving e) : HI (fun x=>f (e x)) a := ⟨m.integrable_comp_of_integrable h.i,by rw [m.integral_comp',h.e]⟩
variable [SigmaFinite (volume:Measure α)] [SigmaFinite (volume:Measure β)]
lemma HI.pi {n} {f:Fin n→α→ℝ} {a:Fin n→ℝ} (h:∀i,HI (f i) (a i)) : HI (fun x:Fin n→α=>∏i,f i (x i)) (∏i,a i) := …  -- left out, as it's much like another proof
lemma HI.prod {g:β→ℝ} (h:HI f a) (k:HI g b) : HI (fun x:α×β=>f x.1*g x.2) (a*b) := ⟨h.i.mul_prod k.i,by rw [←h.e,←k.e];exact integral_prod_mul f g⟩
lemma subs {q:ℝ} (hq:0<q) (D:ℝ) : ∫t in Set.Ioi (0:ℝ),(√q/√(q+t^2))^3*exp (-(q*t^2/(q+t^2))*D)=√q*boys 0 (q*D) := by
 have p (t:ℝ) : 0<q+t^2 := by positivity
 have s t := sq_sqrt (p t).le
 --> s : ∀ (t : ℝ), √(q + t ^ 2) ^ 2 = q + t ^ 2
 have r t := sqrt_pos.2 (p t)
 --> r : ∀ (t : ℝ), 0 < √(q + t ^ 2)
 have d (t:ℝ) : HasDerivAt (fun t=>t/√(q+t^2)) (q/√(q+t^2)^3) t := by
  refine ((hasDerivAt_id' t).div (((hasDerivAt_pow 2 t).const_add q).sqrt (p t).ne') (r t).ne').congr_deriv ?_
  --> ⊢ (1 * √(q + t ^ 2) - t * (↑2 * t ^ (2 - 1) / (2 * √(q + t ^ 2)))) / √(q + t ^ 2) ^ 2 = q / √(q + t ^ 2) ^ 3
  have := r t
  --> this : 0 < √(q + t ^ 2)
  norm_num;field_simp;/-> ⊢ √(q + t ^ 2) ^ 2 - t ^ 2 = q -/ linarith [s t]
 have im : (fun t=>t/√(q+t^2)) '' Set.Ioi 0=Set.Ioo 0 1 := by
  ext u;constructor
  --> u : ℝ  ⊢ u ∈ (fun t => t / √(q + t ^ 2)) '' Set.Ioi 0 → u ∈ Set.Ioo 0 1
  · rintro ⟨t,h,rfl⟩;/-> t : ℝ;  h : t ∈ Set.Ioi 0  ⊢ (fun t => t / √(q + t ^ 2)) t ∈ Set.Ioo 0 1 -/ exact ⟨div_pos h (r t),(div_lt_one (r t)).2 (by nlinarith [s t,r t])⟩
  --> u : ℝ  ⊢ u ∈ Set.Ioo 0 1 → u ∈ (fun t => t / √(q + t ^ 2)) '' Set.Ioi 0
  · rintro ⟨h,k⟩
    --> h : 0 < u;  k : u < 1
    have w:0<1-u^2 := by nlinarith
    refine ⟨u*√(q/(1-u^2)),Set.mem_Ioi.2 (by positivity),?_⟩
    --> ⊢ (fun t => t / √(q + t ^ 2)) (u * √(q / (1 - u ^ 2))) = u
    have : q+(u*√(q/(1-u^2)))^2=q/(1-u^2) := by rw [mul_pow,sq_sqrt (by positivity)];field_simp;/-> ⊢ 1 - u ^ 2 + u ^ 2 = 1 -/ ring
    simp only [this];/-> ⊢ u * √(q / (1 - u ^ 2)) / √(q / (1 - u ^ 2)) = u -/ field_simp
 rw [boys,intervalIntegral.integral_of_le zero_le_one,integral_Ioc_eq_integral_Ioo,←im,integral_image_eq_integral_abs_deriv_smul measurableSet_Ioi (fun t _=>(d t).hasDerivWithinAt) (strictMono_of_hasDerivAt_pos d fun t=>by positivity).injective.injOn,←integral_const_mul]
 --> ⊢ … = ∫ (a : ℝ) in Set.Ioi 0, √q * |q / √(q + a ^ 2) ^ 3| • ((a / √(q + a ^ 2)) ^ (2 * 0) * rexp (-(q * D) * (a / √(q + a ^ 2)) ^ 2))
 congr 1;ext t
 --> t : ℝ
 --> ⊢ … = √q * |q / √(q + t ^ 2) ^ 3| • ((t / √(q + t ^ 2)) ^ (2 * 0) * rexp (-(q * D) * (t / √(q + t ^ 2)) ^ 2))
 rw [abs_of_pos (by positivity)];simp only [div_pow,s,smul_eq_mul]
 --> ⊢ √q ^ 3 / √(q + t ^ 2) ^ 3 * … = √q * (q / √(q + t ^ 2) ^ 3 * (t ^ (2 * 0) / √(q + t ^ 2) ^ (2 * 0) * rexp (-(q * D) * (t ^ 2 / (q + t ^ 2)))))
 rw [pow_succ (√q) 2,sq_sqrt hq.le];/-> ⊢ q * √q / √(q + t ^ 2) ^ 3 * … = … -/ ring_nf
lemma coul {d:α→ℝ} {q D A:ℝ} (hq:0<q) (mf:Measurable f) (md:Measurable d) (pf:∀x,0≤ f x) (pd:∀x,0≤ d x)
 (h:∀t:ℝ,HI (fun x=>f x*exp (-t^2*d x^2)) (A*((√q/√(q+t^2))^3*exp (-(q*t^2/(q+t^2))*D)))) : HI (fun x=>f x/d x) (A*cb q D) := by
 have bp:0<boys 0 (q*D) := intervalIntegral.intervalIntegral_pos_of_pos (Continuous.intervalIntegrable (by fun_prop) _ _) (fun x=>by simp [exp_pos]) one_pos
 have j := Integrable.of_integral_ne_zero ((subs hq D).trans_ne (by positivity))
 --> j : Integrable (fun a => (√q / √(q + a ^ 2)) ^ 3 * rexp (-(q * a ^ 2 / (q + a ^ 2)) * D)) (volume.restrict (Set.Ioi 0))
 have i:Integrable (Function.uncurry fun (t:ℝ) x=>f x*exp (-t^2*d x^2)) ((volume.restrict (Set.Ioi 0)).prod volume) := by
  refine (integrable_prod_iff (Measurable.aestronglyMeasurable (by fun_prop))).2 ⟨.of_forall fun t=>(h t).i,(j.const_mul A).congr (.of_forall fun t=>?_)⟩
  --> t : ℝ
  --> ⊢ (fun x => A * ((√q / √(q + x ^ 2)) ^ 3 * rexp (-(q * x ^ 2 / (q + x ^ 2)) * D))) t = (fun x => ∫ (y : α), ‖Function.uncurry (fun t x => f x * rexp (-t ^ 2 * d x ^ 2)) (x, y)‖) t
  refine (h t).e.symm.trans ?_
  --> ⊢ ∫ (x : α), f x * rexp (-t ^ 2 * d x ^ 2) = …
  simp [abs_of_nonneg (pf _)]
 have e:=integral_integral_swap i
 --> e : ∫ (x : ℝ) in Set.Ioi 0, ∫ (y : α), f y * rexp (-x ^ 2 * d y ^ 2) = ∫ (y : α), ∫ (x : ℝ) in Set.Ioi 0, f y * rexp (-x ^ 2 * d y ^ 2)
 simp only [(h _).e] at e
 --> e : ∫ (x : ℝ) in Set.Ioi 0, A * ((√q / √(q + x ^ 2)) ^ 3 * rexp (-(q * x ^ 2 / (q + x ^ 2)) * D)) = …
 rw [integral_const_mul,subs hq] at e
 --> e : A * (√q * boys 0 (q * D)) = ∫ (y : α), ∫ (x : ℝ) in Set.Ioi 0, f y * rexp (-x ^ 2 * d y ^ 2)
 refine ((HI.mk i.integral_prod_right e.symm).mul (2/√π)).to (fun x=>?_) (by unfold cb;/-> ⊢ 2 / √π * (A * (√q * boys 0 (q * D))) = A * (2 / √π * √q * boys 0 (q * D)) -/ ring)
 --> x : α
 --> ⊢ 2 / √π * ∫ (x_1 : ℝ) in Set.Ioi 0, Function.uncurry (fun t x => f x * rexp (-t ^ 2 * d x ^ 2)) (x_1, x) = f x / d x
 have (t:ℝ) : -t^2*d x^2= -(d x^2)*t^2 := by ring
 simp only [Function.uncurry,this]
 --> ⊢ 2 / √π * ∫ (x_1 : ℝ) in Set.Ioi 0, f x * rexp (-d x ^ 2 * x_1 ^ 2) = f x / d x
 rw [integral_const_mul,integral_gaussian_Ioi,sqrt_div pi_pos.le,sqrt_sq (pd x)];/-> ⊢ 2 / √π * (f x * (√π / d x / 2)) = f x / d x -/ field_simp
end
def G (p:ℝ) (c y:Space) := exp (-p*‖y-c‖^2)
lemma g0 {p:ℝ} (h:0<p) : HI (fun x:ℝ=>exp (-p*x^2)) √(π/p) := ⟨integrable_exp_neg_mul_sq h,integral_gaussian p⟩
lemma g2 {p:ℝ} (h:0<p) (a b:ℝ) : HI (fun x:ℝ=>(x+a)*(x+b)*exp (-p*x^2)) ((1/(2*p)+a*b)*√(π/p)) := …  -- left out, as it's proved elsewhere
lemma sp {f:Fin 3→ℝ→ℝ} {a:Fin 3→ℝ} (h:∀i,HI (f i) (a i)) (c:Space) : HI (fun x:Space=>∏i,f i (x i-c i)) (∏i,a i) :=
 (HI.pi (f:=fun i x=>f i (x-c i)) fun i=>⟨(h i).i.comp_sub_right _,(integral_sub_right_eq_self _ _).trans (h i).e⟩).comp (MeasurableEquiv.toLp 2 _).symm (PiLp.volume_preserving_ofLp _)
lemma G0 {p:ℝ} (h:0<p) (c) : HI (G p c) (vol p) := (sp (fun _=>g0 h) c).to (fun x=>by simp [G,ns,Fin.prod_univ_three,mul_add,exp_add]) (by simp [vol])
lemma G2 {p:ℝ} (h:0<p) (c:Space) (k) (a b:ℝ) : HI (fun x:Space=>(x k-a)*(x k-b)*G p c x) (vol p*(1/(2*p)+(c k-a)*(c k-b))) := by
 have (i:Fin 3) : HI (fun x:ℝ=>(if i=k then (x+(c k-a))*(x+(c k-b)) else 1)*exp (-p*x^2)) ((if i=k then 1/(2*p)+(c k-a)*(c k-b) else 1)*√(π/p)) := by
  split_ifs;/-> h✝ : i = k  ⊢ HI (fun x => … * rexp (-p * x ^ 2)) ((1 / (2 * p) + (c.ofLp k - a) * (c.ofLp k - b)) * √(π / p)) -/ exacts [g2 h _ _,(g0 h).mul 1]
 refine (sp this c).to (fun x=>?_) ?_ <;> rw [prod_mul_distrib,prod_ite_eq']
 --> x : Space
 --> ⊢ (if k ∈ univ then (x.ofLp k - c.ofLp k + (c.ofLp k - a)) * (x.ofLp k - c.ofLp k + (c.ofLp k - b)) else 1) * ∏ x_1, rexp (-p * (x.ofLp x_1 - c.ofLp x_1) ^ 2) = …
 · simp [G,ns,Fin.prod_univ_three,mul_add,exp_add]
 --> ⊢ (if k ∈ univ then 1 / (2 * p) + (c.ofLp k - a) * (c.ofLp k - b) else 1) * ∏ x, √(π / p) = vol p * …
 · simp [vol,mul_comm]
lemma GG {p q:ℝ} (h:0<p+q) (a b y) : G p a y*G q b y=G (p*q/(p+q)) b a*G (p+q) ((p+q)⁻¹•(p•a+q•b)) y := by
 simp [G,←exp_add,ns];field_simp;ring
lemma GI {p q:ℝ} (h:0<p+q) (a b) : HI (fun y=>G p a y*G q b y) (G (p*q/(p+q)) b a*vol (p+q)) := ((G0 h _).mul _).to (fun y=>(GG h a b y).symm) rfl
lemma CC (a b) : ‖C a-C b‖^2=(a-b)^2 := by simp [ns,C]
lemma GN {p:ℝ} (h:0<p) (a b) : HI (fun y=>G p (C a) y/‖y-C b‖) (vol p*cb p ((a-b)^2)) := by
 refine coul h (by unfold G;fun_prop) (by fun_prop) (fun _=>exp_nonneg _) (fun _=>norm_nonneg _) fun t=>(GI (p:=p) (q:=t^2) (by positivity) (C a) (C b)).to (fun _=>rfl) ?_
 --> t : ℝ
 --> ⊢ G (p * t ^ 2 / (p + t ^ 2)) (C b) (C a) * vol (p + t ^ 2) = vol p * ((√p / √(p + t ^ 2)) ^ 3 * rexp (-(p * t ^ 2 / (p + t ^ 2)) * (a - b) ^ 2))
 simp only [G,CC,vol,sqrt_div pi_pos.le];/-> ⊢ … * (√π / √(p + t ^ 2)) ^ 3 = (√π / √p) ^ 3 * ((√p / √(p + t ^ 2)) ^ 3 * rexp (-(p * t ^ 2 / (p + t ^ 2)) * (a - b) ^ 2)) -/ field_simp
lemma GE2 {p q:ℝ} (h:0<p) (k:0<q) (a b) : HI (fun y:Space×Space=>G p (C a) y.1*G q (C b) y.2/‖y.1-y.2‖) (er p q ((a-b)^2)) := by
 refine coul (by positivity) (by unfold G;fun_prop) (by fun_prop) (fun _=>by unfold G;positivity) (fun _=>norm_nonneg _) fun t=>?_
 --> t : ℝ
 --> ⊢ HI (fun x => G p (C a) x.1 * G q (C b) x.2 * rexp (-t ^ 2 * ‖x.1 - x.2‖ ^ 2)) (vol p * vol q * ((√(p * q / (p + q)) / √(p * q / (p + q) + t ^ 2)) ^ 3 * rexp (-(p * q / (p + q) * t ^ 2 / (p * q / (p + q) + t ^ 2)) * (a - b) ^ 2)))
 have u (x:Space) : HI (fun y=>G p (C a) x*G q (C b) y*exp (-t^2*‖x-y‖^2)) (vol (q+t^2)*(G p (C a) x*G (q*t^2/(q+t^2)) (C b) x)) :=
  ((GI (p:=q) (q:=t^2) (by positivity) (C b) x).mul (G p (C a) x)).to (fun y=>by simp only [G,norm_sub_rev x y];ring) (by simp only [G,norm_sub_rev (C b) x];/-> x : Space  ⊢ rexp (-p * ‖x - C a‖ ^ 2) * (rexp (-(q * t ^ 2 / (q + t ^ 2)) * ‖x - C b‖ ^ 2) * vol (q + t ^ 2)) = vol (q + t ^ 2) * (rexp (-p * ‖x - C a‖ ^ 2) * rexp (-(q * t ^ 2 / (q + t ^ 2)) * ‖x - C b‖ ^ 2)) -/ ring)
 have v:=(GI (p:=p) (q:=q*t^2/(q+t^2)) (by positivity) (C a) (C b)).mul (vol (q+t^2))
 --> v : HI (fun x => vol (q + t ^ 2) * (G p (C a) x * G (q * t ^ 2 / (q + t ^ 2)) (C b) x)) (vol (q + t ^ 2) * (G (p * (q * t ^ 2 / (q + t ^ 2)) / (p + q * t ^ 2 / (q + t ^ 2))) (C b) (C a) * vol (p + q * t ^ 2 / (q + t ^ 2))))
 have i:Integrable (fun y:Space×Space=>G p (C a) y.1*G q (C b) y.2*exp (-t^2*‖y.1-y.2‖^2)) (volume.prod volume) := by
  refine (integrable_prod_iff (Measurable.aestronglyMeasurable (by unfold G;fun_prop))).2 ⟨.of_forall fun x=>(u x).i,v.i.congr (.of_forall fun x=>(u x).e.symm.trans (by simp [G]))⟩
 refine ⟨i,(integral_prod _ i).trans ?_⟩
 --> ⊢ ∫ (x : Space) (y : Space), G p (C a) (x, y).1 * G q (C b) (x, y).2 * rexp (-t ^ 2 * ‖(x, y).1 - (x, y).2‖ ^ 2) = vol p * vol q * …
 simp only [(u _).e];rw [v.e,G,CC]
 --> ⊢ vol (q + t ^ 2) * (rexp (-(p * (q * t ^ 2 / (q + t ^ 2)) / (p + q * t ^ 2 / (q + t ^ 2))) * (a - b) ^ 2) * vol (p + q * t ^ 2 / (q + t ^ 2))) = …
 have e:p*(q*t^2/(q+t^2))/(p+q*t^2/(q+t^2))=p*q/(p+q)*t^2/(p*q/(p+q)+t^2) := by field_simp;/-> ⊢ t ^ 2 * (p * q + t ^ 2 * (p + q)) = t ^ 2 * (p * (q + t ^ 2) + q * t ^ 2) -/ ring
 have f:vol (q+t^2)*vol (p+q*t^2/(q+t^2))=vol p*vol q*(√(p*q/(p+q))/√(p*q/(p+q)+t^2))^3 := by
  simp only [vol,←mul_pow]
  --> ⊢ (√(π / (q + t ^ 2)) * √(π / (p + q * t ^ 2 / (q + t ^ 2)))) ^ 3 = (√(π / p) * √(π / q) * …) ^ 3
  rw [←sqrt_div (by positivity),←sqrt_mul (by positivity),←sqrt_mul (by positivity),←sqrt_mul (by positivity)]
  --> ⊢ √(π / (q + t ^ 2) * (π / (p + q * t ^ 2 / (q + t ^ 2)))) ^ 3 = √(π / p * (π / q) * (p * q / (p + q) / (p * q / (p + q) + t ^ 2))) ^ 3
  congr 2;field_simp;/-> ⊢ q * p + t ^ 2 * (p + q) = (q + t ^ 2) * p + q * t ^ 2 -/ ring
 rw [e,mul_left_comm,f];/-> ⊢ … * (vol p * vol q * (√(p * q / (p + q)) / √(p * q / (p + q) + t ^ 2)) ^ 3) = vol p * vol q * ((√(p * q / (p + q)) / √(p * q / (p + q) + t ^ 2)) ^ 3 * rexp (-(p * q / (p + q) * t ^ 2 / (p * q / (p + q) + t ^ 2)) * (a - b) ^ 2)) -/ ring
def orb (o:ℕ) (y:Space) := ∑i∈range 20,co o i*G (al i) (C (ze i)) y
def dorb (o:ℕ) (k:Fin 3) (y:Space) := ∑i∈range 20,(-2*al i*(y k-C (ze i) k))*(co o i*G (al i) (C (ze i)) y)
lemma ap (F:Facts) {i j} (h:i∈range 20) (k:j∈range 20) : 0<al i+al j := add_pos (F.1 i (mem_range.1 h)).1 (F.1 j (mem_range.1 k)).1
lemma dn {i j} (h:0<al i+al j) (a b y) : (co a i*G (al i) (C (ze i)) y)*(co b j*G (al j) (C (ze j)) y)=den a b i j*G (al i+al j) (C (cen i j)) y := by
 rw [mul_mul_mul_comm,GG h,←mul_assoc,G,CC];congr 2
 --> ⊢ (al i + al j)⁻¹ • (al i • C (ze i) + al j • C (ze j)) = C (cen i j)
 ext k;/-> k : Fin 3  ⊢ ((al i + al j)⁻¹ • (al i • C (ze i) + al j • C (ze j))).ofLp k = (C (cen i j)).ofLp k -/ fin_cases k <;> simp [C,cen,div_eq_inv_mul,mul_add]
lemma oo (F:Facts) (a b y) : orb a y*orb b y=∑i∈range 20,∑j∈range 20,den a b i j*G (al i+al j) (C (cen i j)) y := by
 rw [orb,orb,sum_mul_sum];/-> ⊢ ∑ i ∈ range 20, ∑ j ∈ range 20, co a i * G (al i) (C (ze i)) y * (co b j * G (al j) (C (ze j)) y) = … -/ exact sum_congr rfl fun i h=>sum_congr rfl fun j k=>dn (ap F h k) ..
lemma Iov (F:Facts) (a b) : HI (fun y=>orb a y*orb b y) (ov a b) := by
 simp only [oo F];/-> ⊢ HI (fun y => ∑ i ∈ range 20, ∑ j ∈ range 20, den a b i j * G (al i + al j) (C (cen i j)) y) (ov a b) -/ exact .sum _ fun i h=>.sum _ fun j k=>(G0 (ap F h k) _).mul _
lemma Inu (F:Facts) (a b z) : HI (fun y=>orb a y*orb b y/‖y-C z‖) (nu a b z) := by
 simp only [oo F,sum_div,mul_div_assoc];/-> ⊢ HI (fun y => ∑ x ∈ range 20, ∑ x_1 ∈ range 20, den a b x x_1 * (G (al x + al x_1) (C (cen x x_1)) y / ‖y - C z‖)) (nu a b z) -/ exact .sum _ fun i h=>.sum _ fun j k=>(GN (ap F h k) _ _).mul _
lemma Iee (F:Facts) (a b c d) : HI (fun y:Space×Space=>(orb a y.1*orb b y.1)*(orb c y.2*orb d y.2)/‖y.1-y.2‖) (ee a b c d) := by
 simp only [oo F];simp only [sum_mul,sum_div]
 --> ⊢ HI (fun y => ∑ x ∈ range 20, ∑ i ∈ range 20, (den a b x i * G (al x + al i) (C (cen x i)) y.1 * ∑ i ∈ range 20, ∑ j ∈ range 20, den c d i j * G (al i + al j) (C (cen i j)) y.2) / ‖y.1 - y.2‖) (ee a b c d)
 refine .sum _ fun i h=>.sum _ fun j k=>?_
 --> i : ℕ;  h : i ∈ range 20;  j : ℕ;  k : j ∈ range 20
 --> ⊢ HI (fun y => (den a b i j * G (al i + al j) (C (cen i j)) y.1 * …) / ‖y.1 - y.2‖) (den a b i j * ∑ k ∈ range 20, ∑ l ∈ range 20, den c d k l * ep i j k l)
 simp only [mul_sum,sum_div]
 --> ⊢ HI (fun y => ∑ x ∈ range 20, ∑ i_1 ∈ range 20, … * (den c d x i_1 * G (al x + al i_1) (C (cen x i_1)) y.2) / ‖y.1 - y.2‖) (∑ x ∈ range 20, ∑ i_1 ∈ range 20, den a b i j * (den c d x i_1 * ep i j x i_1))
 exact .sum _ fun m u=>.sum _ fun n v=>(((GE2 (ap F h k) (ap F u v) (cen i j) (cen m n)).mul (den c d m n)).mul (den a b i j)).to (fun _=>by ring) rfl
lemma Iki (F:Facts) (a b k) : HI (fun y=>dorb a k y*dorb b k y) (ki a b k) := by
 simp only [dorb,sum_mul_sum]
 --> ⊢ HI (fun y => ∑ i ∈ range 20, ∑ j ∈ range 20, -2 * al i * (y.ofLp k - (C (ze i)).ofLp k) * (co a i * G (al i) (C (ze i)) y) * (-2 * al j * (y.ofLp k - (C (ze j)).ofLp k) * (co b j * G (al j) (C (ze j)) y))) (ki a b ↑k)
 refine .sum _ fun i h=>.sum _ fun j l=>(((G2 (ap F h l) (C (cen i j)) k (C (ze i) k) (C (ze j) k)).mul (4*al i*al j)).mul (den a b i j)).to (fun y=>?_) ?_
 --> i : ℕ;  h : i ∈ range 20;  j : ℕ;  l : j ∈ range 20;  y : Space
 --> ⊢ den a b i j * (4 * al i * al j * ((y.ofLp k - (C (ze i)).ofLp k) * (y.ofLp k - (C (ze j)).ofLp k) * G (al i + al j) (C (cen i j)) y)) = …
 · linear_combination (-4*al i*al j*(y k-C (ze i) k)*(y k-C (ze j) k))*dn (ap F h l) a b y
 --> i : ℕ;  h : i ∈ range 20;  j : ℕ;  l : j ∈ range 20
 --> ⊢ den a b i j * (4 * al i * al j * (vol (al i + al j) * (1 / (2 * (al i + al j)) + ((C (cen i j)).ofLp k - (C (ze i)).ofLp k) * ((C (cen i j)).ofLp k - (C (ze j)).ofLp k)))) = den a b i j * (4 * al i * al j * (vol (al i + al j) * (1 / (2 * (al i + al j)) + if ↑k = 2 then (cen i j - ze i) * (cen i j - ze j) else 0)))
 · fin_cases k <;> simp [C]
def rest (f:Fin 6→ℝ) (i j:Fin 6) := ∏l,if l=i ∨ l=j then 1 else f l
lemma rest1 (f i) : rest f i i=∏l,f (i.succAbove l) := by rw [rest,Fin.prod_univ_succAbove _ i];/-> ⊢ ((if i = i ∨ i = i then 1 else f i) * ∏ i_1, if i.succAbove i_1 = i ∨ i.succAbove i_1 = i then 1 else f (i.succAbove i_1)) = ∏ l, f (i.succAbove l) -/ simp
lemma rest2 (f) (i:Fin 6) (j:Fin 5) : rest f i (i.succAbove j)=∏l,f (i.succAbove (j.succAbove l)) := by rw [rest,Fin.prod_univ_succAbove _ i,Fin.prod_univ_succAbove _ j];/-> ⊢ (if i = i ∨ i = i.succAbove j then 1 else f i) * ((if i.succAbove j = i ∨ i.succAbove j = i.succAbove j then 1 else f (i.succAbove j)) * ∏ i_1, if i.succAbove (j.succAbove i_1) = i ∨ i.succAbove (j.succAbove i_1) = i.succAbove j then 1 else f (i.succAbove (j.succAbove i_1))) = … -/ simp
lemma I1 {f:Fin 6→Space→ℝ} {a:Fin 6→ℝ} (h:∀i,HI (f i) (a i)) {g:Space→ℝ} {b} (k:HI g b) (i) : HI (fun x:X=>g (x i)*∏l,f (i.succAbove l) (x (i.succAbove l))) (b*rest a i i) := by
 rw [rest1];/-> ⊢ HI (fun x => g (x i) * ∏ l, f (i.succAbove l) (x (i.succAbove l))) (b * ∏ l, a (i.succAbove l)) -/ exact (k.prod (HI.pi fun l=>h (i.succAbove l))).comp _ (volume_preserving_piFinSuccAbove (fun _=>Space) i)
lemma I2 {f:Fin 6→Space→ℝ} {a:Fin 6→ℝ} (h:∀i,HI (f i) (a i)) {b} (i j) (n:j≠i) (k:HI (fun y:Space×Space=>f i y.1*f j y.2/‖y.1-y.2‖) b) : HI (fun x:X=>(∏l,f l (x l))/‖x i-x j‖) (b*rest a i j) := by
 obtain ⟨j,rfl⟩:=Fin.exists_succAbove_eq n
 --> j : Fin 5;  n : i.succAbove j ≠ i;  k : HI (fun y => f i y.1 * f (i.succAbove j) y.2 / ‖y.1 - y.2‖) b
 --> ⊢ HI (fun x => (∏ l, f l (x l)) / ‖x i - x (i.succAbove j)‖) (b * rest a i (i.succAbove j))
 have u:=(k.prod (HI.pi fun l=>h (i.succAbove (j.succAbove l)))).comp MeasurableEquiv.prodAssoc.symm (volume_preserving_prodAssoc.symm _)
 --> u : HI (fun x => f i (MeasurableEquiv.prodAssoc.symm x).1.1 * f (i.succAbove j) (MeasurableEquiv.prodAssoc.symm x).1.2 / ‖(MeasurableEquiv.prodAssoc.symm x).1.1 - (MeasurableEquiv.prodAssoc.symm x).1.2‖ * ∏ i_1, f (i.succAbove (j.succAbove i_1)) ((MeasurableEquiv.prodAssoc.symm x).2 i_1)) (b * ∏ i_1, a (i.succAbove (j.succAbove i_1)))
 have v:=u.comp ((MeasurableEquiv.refl Space).prodCongr (MeasurableEquiv.piFinSuccAbove (fun _=>Space) j)) ((MeasurePreserving.id volume).prod (volume_preserving_piFinSuccAbove (fun _=>Space) j))
 refine (v.comp _ (volume_preserving_piFinSuccAbove (fun _=>Space) i)).to (fun x=>?_) (by rw [rest2])
 --> x : Fin (5 + 1) → Space  ⊢ (long)
 rw [Fin.prod_univ_succAbove _ i,Fin.prod_univ_succAbove _ j,←mul_assoc];exact div_mul_eq_mul_div ..
def ev (i:Fin 6) (k:Fin 3) : X := Pi.single i (EuclideanSpace.single k 1)
def D (f:X→ℝ) (i k) (x:X) := fderiv ℝ f x (ev i k)
abbrev Sm (f:X→ℝ) := ContDiff ℝ (⊤:ℕ∞) f
lemma ld {f} (h:Sm f) (i k x) : HasDerivAt (fun t:ℝ=>f (x+t•ev i k)) (D f i k x) 0 := (h.differentiable (by simp) x).hasFDerivAt.hasLineDerivAt _
lemma cD {f} (h:Sm f) (i k) : Continuous (D f i k) := (h.continuous_fderiv (by simp)).clm_apply continuous_const
def tm (a m:ℕ) (x:X) := ∏l:Fin 6,orb (oc a m l) (x l)
lemma stm (a m) : Sm (tm a m) := by
 refine contDiff_prod fun l _=>?_
 --> l : Fin 6;  x✝ : l ∈ univ  ⊢ ContDiff ℝ ↑⊤ fun y => orb (oc a m ↑l) (y l)
 simp only [orb,G,ns];/-> ⊢ ContDiff ℝ ↑⊤ fun y => ∑ x ∈ range 20, co (oc a m ↑l) x * rexp (-al x * ((y l - C (ze x)).ofLp 0 ^ 2 + (y l - C (ze x)).ofLp 1 ^ 2 + (y l - C (ze x)).ofLp 2 ^ 2)) -/ fun_prop
lemma dns (y c:Space) (k) : HasDerivAt (fun t:ℝ=>‖y+t•EuclideanSpace.single k 1-c‖^2) (2*(y k-c k)) 0 := by
 refine ((((hasDerivAt_id' (0:ℝ)).smul_const (EuclideanSpace.single k (1:ℝ))).const_add y).sub_const c).norm_sq.congr_deriv ?_
 simp [EuclideanSpace.inner_single_right]
lemma Dtm (a m i k x) : D (tm a m) i k x=dorb (oc a m i) k (x i)*∏l,orb (oc a m (i.succAbove l)) (x (i.succAbove l)) := by
 apply (ld (stm a m) i k x).unique
 --> ⊢ HasDerivAt (fun t => tm a m (x + t • ev i k)) (dorb (oc a m ↑i) k (x i) * …) 0
 simp only [tm,Fin.prod_univ_succAbove _ i,ev,Pi.add_apply,Pi.smul_apply,Pi.single_eq_same,Pi.single_eq_of_ne (Fin.succAbove_ne _ _),smul_zero,add_zero]
 --> ⊢ HasDerivAt (fun t => orb (oc a m ↑i) (x i + t • EuclideanSpace.single k 1) * ∏ x_1, orb (oc a m ↑(i.succAbove x_1)) (x (i.succAbove x_1))) … 0
 refine HasDerivAt.mul_const (HasDerivAt.fun_sum fun j _=>?_) _
 --> j : ℕ;  x✝ : j ∈ range 20
 --> ⊢ HasDerivAt (fun y => co (oc a m ↑i) j * G (al j) (C (ze j)) (x i + y • EuclideanSpace.single k 1)) (-2 * al j * ((x i).ofLp k - (C (ze j)).ofLp k) * (co (oc a m ↑i) j * G (al j) (C (ze j)) (x i))) 0
 refine (((dns (x i) (C (ze j)) k).const_mul (-al j)).exp.const_mul _).congr_deriv ?_
 --> ⊢ co (oc a m ↑i) j * (rexp (-al j * ‖x i + 0 • EuclideanSpace.single k 1 - C (ze j)‖ ^ 2) * (-al j * (2 * ((x i).ofLp k - (C (ze j)).ofLp k)))) = … * …
 simp only [G,zero_smul,add_zero];/-> ⊢ co (oc a m ↑i) j * (rexp (-al j * ‖x i - C (ze j)‖ ^ 2) * …) = … * (co (oc a m ↑i) j * rexp (-al j * ‖x i - C (ze j)‖ ^ 2)) -/ ring
def V (x:X) := ∑i,((∑j,if j< i then 1/‖x i-x j‖ else 0)-(4/‖x i-C (-1.4)‖+4/‖x i-C 1.4‖))
lemma CR : ‖C (-1.4)-C 1.4‖=2.8 := by nlinarith [CC (-1.4) 1.4,norm_nonneg (C (-1.4)-C 1.4)]
lemma pot (x) : states.potential x=V x+40/7 := by
 change coulomb [(4,C (-1.4)),(4,C 1.4)] x+nuclearRepulsion [(4,C (-1.4)),(4,C 1.4)]=_
 --> ⊢ coulomb [(4, C (-1.4)), (4, C 1.4)] x + nuclearRepulsion [(4, C (-1.4)), (4, C 1.4)] = V x + 40 / 7
 congr 1
 --> ⊢ coulomb [(4, C (-1.4)), (4, C 1.4)] x = V x
 · simp [coulomb,V,←sum_filter,filter_gt_eq_Iio]
 --> ⊢ nuclearRepulsion [(4, C (-1.4)), (4, C 1.4)] = 40 / 7
 · simp [nuclearRepulsion,CR];/-> ⊢ 4 * 4 / 2.8 = 40 / 7 -/ norm_num
def Q (f g:X→ℝ) (x:X) := (∑i,∑k,0.5*(D f i k x*D g i k x))+V x*(f x*g x)+(40/7-par 0)*(f x*g x)
lemma TS (F:Facts) (a b m n) : HI (fun x=>tm a m x*tm b n x) (∏l:Fin 6,ov (oc a m l) (oc b n l)) := (HI.pi fun l:Fin 6=>Iov F (oc a m l) (oc b n l)).to (fun _=>prod_mul_distrib) rfl
lemma one_eq (a b m n) (i j:Fin 6) : one a b m n i j=rest (fun l=>ov (oc a m l) (oc b n l)) i j := by simp only [one,rest,prod_range,Fin.val_inj]
lemma TK (F:Facts) (a b m n i k) : HI (fun x=>D (tm a m) i k x*D (tm b n) i k x) (ki (oc a m i) (oc b n i) k*one a b m n i i) :=
 (I1 (fun l=>Iov F (oc a m l) (oc b n l)) (Iki F (oc a m i) (oc b n i) k) i).to (fun x=>by simp only [Dtm,prod_mul_distrib];ring) (by rw [one_eq])
lemma TQ (F:Facts) (a b m n) : HI (Q (tm a m) (tm b n)) (el a b m n) := by
 have o (l:Fin 6):=Iov F (oc a m l) (oc b n l)
 --> o : ∀ (l : Fin 6), HI (fun y => orb (oc a m ↑l) y * orb (oc b n ↑l) y) (ov (oc a m ↑l) (oc b n ↑l))
 unfold Q el;simp only [sum_range,prod_range]
 refine .add (.add (.sum _ fun i _=>.sum _ fun k _=>(TK F ..).mul _) ?_) ((TS F ..).mul _)
 --> ⊢ HI (fun x => V x * (tm a m x * tm b n x)) (∑ i, ((∑ i_1, if ↑i_1 < ↑i then ee (oc a m ↑i) (oc b n ↑i) (oc a m ↑i_1) (oc b n ↑i_1) * one a b m n ↑i ↑i_1 else 0) - nuc (oc a m ↑i) (oc b n ↑i) * one a b m n ↑i ↑i))
 simp only [V,sum_mul,sub_mul,tm,←prod_mul_distrib,one_eq,Fin.val_fin_lt]
 refine .sum _ fun i _=>.sub (.sum _ fun j _=>?_) ?_
 --> i : Fin 6;  x✝¹ : i ∈ univ;  j : Fin 6;  x✝ : j ∈ univ
 --> ⊢ HI (fun x => (if j < i then 1 / ‖x i - x j‖ else 0) * ∏ x_1, orb (oc a m ↑x_1) (x x_1) * orb (oc b n ↑x_1) (x x_1)) (if j < i then ee (oc a m ↑i) (oc b n ↑i) (oc a m ↑j) (oc b n ↑j) * rest (fun l => ov (oc a m ↑l) (oc b n ↑l)) i j else 0)
 · split_ifs with h
   --> h : j < i  ⊢ HI (fun x => 1 / ‖x i - x j‖ * …) (… * …)
   · exact (I2 o i j h.ne (Iee F ..)).to (fun _=>by ring) rfl
   --> h : ¬j < i  ⊢ HI (fun x => 0 * ∏ x_1, orb (oc a m ↑x_1) (x x_1) * orb (oc b n ↑x_1) (x x_1)) 0
   · constructor <;> simp
 --> i : Fin 6;  x✝ : i ∈ univ
 --> ⊢ HI (fun x => (4 / ‖x i - C (-1.4)‖ + 4 / ‖x i - C 1.4‖) * ∏ x_1, orb (oc a m ↑x_1) (x x_1) * orb (oc b n ↑x_1) (x x_1)) (nuc (oc a m ↑i) (oc b n ↑i) * rest (fun l => ov (oc a m ↑l) (oc b n ↑l)) i i)
 · exact (I1 o (((Inu F (oc a m i) (oc b n i) (-1.4)).mul 4).add ((Inu F (oc a m i) (oc b n i) 1.4).mul 4)) i).to (fun x=>by rw [Fin.prod_univ_succAbove _ i];ring) rfl
def psi (a:ℕ) (x:X) := ∑m∈range 72,sg m*tm a m x
lemma spsi (a) : Sm (psi a) := ContDiff.sum fun m _=>contDiff_const.mul (stm a m)
lemma Dpsi (a i k) : D (psi a) i k=fun x=>∑m∈range 72,sg m*D (tm a m) i k x := funext fun x=>(ld (spsi a) i k x).unique (HasDerivAt.fun_sum fun m _=>(ld (stm a m) i k x).const_mul _)
lemma Qs (f g) : Q f g=Q g f := by ext x;/-> x : X  ⊢ Q f g x = Q g f x -/ simp only [Q,mul_comm]
lemma Ql (a g x) : Q (psi a) g x=∑m∈range 72,sg m*Q g (tm a m) x := by
 simp only [Q,Dpsi,psi,Fin.sum_univ_six,Fin.sum_univ_three]
 simp only [sum_mul,mul_sum,←sum_add_distrib];exact sum_congr rfl fun _ _=>by ring
lemma PQ (F:Facts) (a b) : HI (Q (psi a) (psi b)) (ham a b) :=
 (HI.sum (range 72) fun m _=>HI.sum (range 72) fun n _=>(TQ F a b m n).mul (sg m*sg n)).to (fun x=>by simp only [Ql,mul_sum,mul_assoc]) rfl
lemma L2 {f:X→ℝ} {a} (c:Continuous f) (h:HI (fun x=>f x*f x) a) : MemLp f 2 := (memLp_two_iff_integrable_sq c.aestronglyMeasurable).2 (by simpa only [sq] using h.i)
lemma P2 (F:Facts) (a) : MemLp (psi a) 2 := memLp_finset_sum _ fun m _=>(L2 (stm a m).continuous (TS F ..)).const_mul _
lemma PD2 (F:Facts) (a i k) : MemLp (D (psi a) i k) 2 := by rw [Dpsi];/-> ⊢ MemLp (fun x => ∑ m ∈ range 72, sg m * D (tm a m) i k x) 2 volume -/ exact memLp_finset_sum _ fun m _=>(L2 (cD (stm a m) i k) (TK F ..)).const_mul _
def chi (x:X) := smoothTransition (1-∑i,‖x i‖^2)
lemma schi : Sm chi := smoothTransition.contDiff.comp (by simp only [ns];/-> ⊢ ContDiff ℝ ↑⊤ fun x => 1 - ∑ x_1, ((x x_1).ofLp 0 ^ 2 + (x x_1).ofLp 1 ^ 2 + (x x_1).ofLp 2 ^ 2) -/ fun_prop)
lemma kchi : HasCompactSupport chi := …  -- left out, as it's much like another proof
def cut (a) (e:ℝ) (x:X) := chi (e•x)*psi a x
lemma scut (a e) : Sm (cut a e) := (schi.comp (contDiff_const_smul e)).mul (spsi a)
lemma Dcut (a e i k x) : D (cut a e) i k x=e*D chi i k (e•x)*psi a x+chi (e•x)*D (psi a) i k x := by
 have h:HasDerivAt _ _ _:=((schi.differentiable (by simp) (e•x)).hasFDerivAt.comp x ((hasFDerivAt_id x).const_smul e)).hasLineDerivAt (ev i k)
 --> h : HasDerivAt (fun t => (chi ∘ HSMul.hSMul e) (x + t • ev i k)) ((fderiv ℝ chi (e • x) ∘SL (e • ContinuousLinearMap.id ℝ X)) (ev i k)) 0
 refine ((ld (scut a e) i k x).unique (h.mul (ld (spsi a) i k x))).trans ?_
 --> ⊢ (fderiv ℝ chi (e • x) ∘SL (e • ContinuousLinearMap.id ℝ X)) (ev i k) * psi a (x + 0 • ev i k) + (chi ∘ HSMul.hSMul e) (x + 0 • ev i k) * D (psi a) i k x = …
 simp [D]
lemma lim0 {b h:X→ℝ} (c:Continuous b) (k:HasCompactSupport b) (i:Integrable h) : ∃u:ℝ→ℝ,Continuous u ∧ ∀e:ℝ,HI (fun x=>b (e•x)*h x) (u e) := by
 obtain ⟨M,m⟩:=c.bounded_above_of_compact_support k
 --> M : ℝ;  m : ∀ (x : X), ‖b x‖ ≤ M
 have j (e:ℝ) : Integrable fun x=>b (e•x)*h x := i.bdd_mul (Continuous.aestronglyMeasurable (by fun_prop)) (.of_forall fun x=>m _)
 exact ⟨_,continuous_of_dominated (fun e=>(j e).1) (fun e=>.of_forall fun x=>by rw [norm_mul];exact mul_le_mul_of_nonneg_right (m _) (norm_nonneg _)) (i.norm.const_mul M) (.of_forall fun x=>by fun_prop),fun e=>⟨j e,rfl⟩⟩
lemma lim1 (F:Facts) (a b) : ∃u:ℝ→ℝ,Tendsto u (𝓝[>] 0) (𝓝 (ham a b)) ∧ ∀e,HI (Q (cut a e) (cut b e)) (u e) := by
 have c:=schi.continuous
 --> c : Continuous chi
 choose u cu hu using lim0 (c.mul c) kchi.mul_right (PQ F a b).i
 --> u : ℝ → ℝ;  cu : Continuous u
 --> hu : ∀ (e : ℝ), HI (fun x => (chi * chi) (e • x) * Q (psi a) (psi b) x) (u e)
 choose v cv hv using fun i k=>lim0 (c.mul (cD schi i k)) kchi.mul_right (((P2 F a).integrable_mul (PD2 F b i k)).add ((P2 F b).integrable_mul (PD2 F a i k)))
 --> v : Fin 6 → Fin 3 → ℝ → ℝ;  cv : ∀ (i : Fin 6) (k : Fin 3), Continuous (v i k)
 --> hv : ∀ (i : Fin 6) (k : Fin 3) (e : ℝ), HI (fun x => (chi * D chi i k) (e • x) * (psi a * D (psi b) i k + psi b * D (psi a) i k) x) (v i k e)
 choose w cw hw using fun i k=>lim0 ((cD schi i k).mul (cD schi i k)) (kchi.fderiv_apply ℝ (ev i k)).mul_right ((P2 F a).integrable_mul (P2 F b))
 --> w : Fin 6 → Fin 3 → ℝ → ℝ;  cw : ∀ (i : Fin 6) (k : Fin 3), Continuous (w i k)
 --> hw : ∀ (i : Fin 6) (k : Fin 3) (e : ℝ), HI (fun x => (D chi i k * D chi i k) (e • x) * (psi a * psi b) x) (w i k e)
 let U e:=u e+∑i,∑k,(e/2*v i k e+e^2/2*w i k e)
 have h e : HI (Q (cut a e) (cut b e)) (U e) := ((hu e).add (HI.sum univ fun i _=>HI.sum univ fun k _=>((hv i k e).mul (e/2)).add ((hw i k e).mul (e^2/2)))).to (fun x=>by simp only [Q,Dcut,cut,Pi.mul_apply,Pi.add_apply,Fin.sum_univ_six,Fin.sum_univ_three];ring) rfl
 have z a : cut a 0=psi a := by ext x;/-> x : X  ⊢ cut a 0 x = psi a x -/ simp [cut,chi]
 refine ⟨U,?_,h⟩
 --> ⊢ Tendsto U (𝓝[>] 0) (𝓝 (ham a b))
 rw [←(PQ F a b).e,←z,←z,(h 0).e]
 --> ⊢ Tendsto U (𝓝[>] 0) (𝓝 (U 0))
 exact (Continuous.tendsto (by fun_prop) 0).mono_left nhdsWithin_le_nhds
lemma oneg (F:Facts) (o) (h:o<6) (y) : orb o (-y)=(-1)^o*orb o y := by
 rw [orb,←sum_range_reflect,orb,mul_sum];refine sum_congr rfl fun i k=>?_
 --> i : ℕ;  k : i ∈ range 20
 --> ⊢ co o (20 - 1 - i) * G (al (20 - 1 - i)) (C (ze (20 - 1 - i))) (-y) = (-1) ^ o * (co o i * G (al i) (C (ze i)) y)
 obtain ⟨_,a,b,c⟩:=F.1 i (mem_range.1 k)
 --> left✝ : 0 < al i;  a : al (19 - i) = al i;  b : ze (19 - i) = -ze i
 --> c : ∀ o < 6, co o (19 - i) = (-1) ^ o * co o i
 rw [show 20-1=19 from rfl,a,b,c o h,mul_assoc];congr 2
 --> ⊢ G (al i) (C (-ze i)) (-y) = G (al i) (C (ze i)) y
 unfold G;congr 2;simp [ns,C];/-> ⊢ (-y.ofLp 2 + ze i) ^ 2 = (y.ofLp 2 - ze i) ^ 2 -/ ring
lemma rot (t y z) : ‖rotateAboutZ t y-C z‖^2=‖y-C z‖^2 := by
 simp only [ns];simp [rotateAboutZ,C];/-> ⊢ (cos t * y.ofLp 0 - sin t * y.ofLp 1) ^ 2 + (sin t * y.ofLp 0 + cos t * y.ofLp 1) ^ 2 = y.ofLp 0 ^ 2 + y.ofLp 1 ^ 2 -/ linear_combination (y 0^2+y 1^2)*sin_sq_add_cos_sq t
def dt (v:ℕ) (x y z:Space) := orb 0 x*(orb 1 y*orb v z-orb v y*orb 1 z)-orb 1 x*(orb 0 y*orb v z-orb v y*orb 0 z)+orb v x*(orb 0 y*orb 1 z-orb 1 y*orb 0 z)
lemma pe (a x) : psi a x=dt (2+2*a) (x 0) (x 1) (x 2)*dt (3+2*a) (x 3) (x 4) (x 5)+dt (3+2*a) (x 0) (x 1) (x 2)*dt (2+2*a) (x 3) (x 4) (x 5) := …  -- left out, as it's much like another proof
lemma alw (F:Facts) (a e) (h:a<2) : states.Allowed (cut a e) := by
 have s (x:X) (i j) : chi (e•(x∘Equiv.swap i j))=chi (e•x) := by
  unfold chi;congr 2;/-> ⊢ ∑ i_1, ‖(e • x ∘ ⇑(Equiv.swap i j)) i_1‖ ^ 2 = ∑ i, ‖(e • x) i‖ ^ 2 -/ exact Equiv.sum_comp (Equiv.swap i j) fun i=>‖e•x i‖^2
 refine ⟨fun i j n k x=>?_,fun j k x=>?_,fun t x=>?_,fun x=>?_,fun x=>?_⟩
 --> i j : Fin 6;  n : i ≠ j;  k : ↑i < 3 ↔ ↑j < 3;  x : Fin 6 → Space
 --> ⊢ cut a e (x ∘ ⇑(Equiv.swap i j)) = -cut a e x
 · simp only [cut,s,←mul_neg];congr 1
   --> ⊢ psi a (x ∘ ⇑(Equiv.swap i j)) = -psi a x
   fin_cases i <;> fin_cases j <;> simp at n k <;> simp [pe,Equiv.swap_apply_def] <;> unfold dt <;> ring
 --> j : Fin 6;  k : 3 ≤ ↑j;  x : Fin 6 → Space
 --> ⊢ cut a e x = ∑ i with ↑i < 3, cut a e (x ∘ ⇑(Equiv.swap i j))
 · simp only [cut,s,←mul_sum];congr 1;rw [sum_filter,Fin.sum_univ_six]
   --> ⊢ psi a x = (((((if ↑0 < 3 then psi a (x ∘ ⇑(Equiv.swap 0 j)) else 0) + if ↑1 < 3 then psi a (x ∘ ⇑(Equiv.swap 1 j)) else 0) + if ↑2 < 3 then psi a (x ∘ ⇑(Equiv.swap 2 j)) else 0) + if ↑3 < 3 then psi a (x ∘ ⇑(Equiv.swap 3 j)) else 0) + if ↑4 < 3 then psi a (x ∘ ⇑(Equiv.swap 4 j)) else 0) + if ↑5 < 3 then psi a (x ∘ ⇑(Equiv.swap 5 j)) else 0
   fin_cases j <;> simp at k <;> simp [pe,Equiv.swap_apply_def] <;> unfold dt <;> ring
 --> t : ℝ;  x : Fin 6 → Space
 --> ⊢ cut a e (rotateAboutZ t ∘ x) + cut a e (rotateAboutZ (-t) ∘ x) = 2 * cos (↑0 * t) * cut a e x
 · have r t y : ‖rotateAboutZ t y‖^2=‖y‖^2 := by
    simpa only [show C 0=0 by ext k;fin_cases k <;> rfl,sub_zero] using rot t y 0
   simp only [cut,chi,psi,tm,orb,G,Function.comp,rot,Pi.smul_apply,norm_smul,mul_pow,r,Nat.cast_zero,zero_mul,cos_zero];ring
 --> x : Fin 6 → Space  ⊢ cut a e ((fun r => !₂[r.ofLp 0, -r.ofLp 1, r.ofLp 2]) ∘ x) = 1 * cut a e x
 · simp [cut,chi,psi,tm,orb,G,ns,C]
 --> x : Fin 6 → Space  ⊢ cut a e ((fun r => -r) ∘ x) = -1 * cut a e x
 · have : chi (e•((fun r=> -r)∘x))=chi (e•x) := by simp [chi]
   simp (disch:=omega) only [cut,this,pe,dt,Function.comp_apply,oneg F]
   interval_cases a <;> ring
lemma alin {f g} (h:states.Allowed f) (k:states.Allowed g) (a b:ℝ) : states.Allowed fun x=>a*f x+b*g x := by
 refine ⟨fun i j n l x=>?_,fun j l x=>?_,fun t x=>?_,fun x=>?_,fun x=>?_⟩
 --> i j : Fin 6;  n : i ≠ j;  l : ↑i < 3 ↔ ↑j < 3;  x : Fin 6 → Space
 --> ⊢ (fun x => a * f x + b * g x) (x ∘ ⇑(Equiv.swap i j)) = -(fun x => a * f x + b * g x) x
 · linear_combination a*h.1 i j n l x+b*k.1 i j n l x
 --> j : Fin 6;  l : 3 ≤ ↑j;  x : Fin 6 → Space
 --> ⊢ (fun x => a * f x + b * g x) x = ∑ i with ↑i < 3, (fun x => a * f x + b * g x) (x ∘ ⇑(Equiv.swap i j))
 · simp only [sum_add_distrib,←mul_sum];/-> ⊢ a * f x + b * g x = a * ∑ i with ↑i < 3, f (x ∘ ⇑(Equiv.swap i j)) + b * ∑ i with ↑i < 3, g (x ∘ ⇑(Equiv.swap i j)) -/ rw [←h.2.1 j l x,←k.2.1 j l x]
 --> t : ℝ;  x : Fin 6 → Space
 --> ⊢ (fun x => a * f x + b * g x) (rotateAboutZ t ∘ x) + (fun x => a * f x + b * g x) (rotateAboutZ (-t) ∘ x) = 2 * cos (↑0 * t) * (fun x => a * f x + b * g x) x
 · linear_combination a*h.2.2.1 t x+b*k.2.2.1 t x
 --> x : Fin 6 → Space
 --> ⊢ (fun x => a * f x + b * g x) ((fun r => !₂[r.ofLp 0, -r.ofLp 1, r.ofLp 2]) ∘ x) = 1 * (fun x => a * f x + b * g x) x
 · linear_combination a*h.2.2.2.1 x+b*k.2.2.2.1 x
 --> x : Fin 6 → Space
 --> ⊢ (fun x => a * f x + b * g x) ((fun r => -r) ∘ x) = -1 * (fun x => a * f x + b * g x) x
 · linear_combination a*h.2.2.2.2 x+b*k.2.2.2.2 x
lemma en (f) : states.energy f=∫x,(∑i,∑k,D f i k x^2/2)+(V x+40/7)*f x^2 := by
 simp only [Particles.energy,pot,kinetic,show ∀i,states.mass i=1 from fun _=>rfl,mul_one,D,ev]
lemma ic {f g:X→ℝ} (k:HasCompactSupport f) (c:Continuous g) (h:∀x,f x=0→ g x=0) : HI g (∫x,g x) := ⟨c.integrable_of_hasCompactSupport (k.mono fun x=>mt (h x)),rfl⟩
lemma upper (F:Facts) : ∃ψ:Fin 2→X→ℝ,∀c:Fin 2→ℝ,∑a,c a^2=1→states.IsState (∑a,c a•ψ a) ∧ states.energy (∑a,c a•ψ a)≤ par 0 := by
 choose u t H using lim1 F
 --> u : ℕ → ℕ → ℝ → ℝ;  t : ∀ (a b : ℕ), Tendsto (u a b) (𝓝[>] 0) (𝓝 (ham a b))
 --> H : ∀ (a b : ℕ) (e : ℝ), HI (Q (cut a e) (cut b e)) (u a b e)
 obtain ⟨e,⟨n,d⟩,ep⟩:=((((t 0 0).eventually_lt_const F.2.1.1).and (((t 0 1).pow 2).eventually_lt ((t 0 0).mul (t 1 1)) F.2.1.2)).and self_mem_nhdsWithin).exists
 --> e : ℝ;  ep : 0 < e;  n : u 0 0 e < 0;  d : u 0 1 e ^ 2 < u 0 0 e * u 1 1 e
 have k a : HasCompactSupport (cut a e) := (kchi.comp_smul (ne_of_gt ep)).mul_right
 have S a b : ∃s,HI (fun x=>cut a e x*cut b e x) s := ⟨_,ic (k a) ((scut a e).mul (scut b e)).continuous (by simp +contextual)⟩
 choose s S using S
 --> s : ℕ → ℕ → ℝ;  S : ∀ (a b : ℕ), HI (fun x => cut a e x * cut b e x) (s a b)
 let f (a b:ℝ) x:=a*cut 0 e x+b*cut 1 e x
 let N (a b:ℝ):=a^2*s 0 0+2*a*b*s 0 1+b^2*s 1 1
 let E (a b:ℝ):=a^2*u 0 0 e+2*a*b*u 0 1 e+b^2*u 1 1 e
 have sm a b : Sm (f a b) := (contDiff_const.mul (scut 0 e)).add (contDiff_const.mul (scut 1 e))
 have df a b i k x : D (f a b) i k x=_ := (ld (sm a b) i k x).unique (((ld (scut 0 e) i k x).const_mul a).add ((ld (scut 1 e) i k x).const_mul b))
 --> df : ∀ (a b : ℝ) (i : Fin 6) (k : Fin 3) (x : X), D (f a b) i k x = a * D (cut 0 e) i k x + b * D (cut 1 e) i k x
 have hN a b : HI (fun x=>f a b x^2) (N a b) := ((((S 0 0).mul (a^2)).add ((S 0 1).mul (2*a*b))).add ((S 1 1).mul (b^2))).to (fun x=>by simp only [f];ring) rfl
 have hE a b : HI (Q (f a b) (f a b)) (E a b) := ((((H 0 0 e).mul (a^2)).add ((H 0 1 e).mul (2*a*b))).add ((H 1 1 e).mul (b^2))).to (fun x=>by simp only [Q,df];simp only [f,Fin.sum_univ_six,Fin.sum_univ_three];ring) rfl
 have ng a b (h:b=0→a≠0) : E a b<0 := by
  by_cases z:b=0
  --> z : b = 0
  · simpa [E,z] using mul_neg_of_pos_of_neg (sq_pos_of_ne_zero (h z)) n
  --> z : ¬b = 0
  · have:0<u 0 0 e*E a b := by simp only [E];/-> ⊢ 0 < u 0 0 e * (a ^ 2 * u 0 0 e + 2 * a * b * u 0 1 e + b ^ 2 * u 1 1 e) -/ nlinarith [sq_nonneg (a*u 0 0 e+b*u 0 1 e),mul_pos (sq_pos_of_ne_zero z) (sub_pos.2 d)]
    exact neg_of_mul_pos_right this n.le
 have ps a b (h:b=0→a≠0) : 0<N a b := by
  have : ∃x,f a b x≠0 := by
   by_contra! z
   --> z : ∀ (x : X), f a b x = 0  ⊢ False
   have l:=ng a b h
   --> l : E a b < 0
   rw [←(hE a b).e,show f a b=fun _=>0 from funext z] at l;/-> l : ∫ (x : X), Q (fun x => 0) (fun x => 0) x < 0 -/ simp [Q,D] at l
  obtain ⟨x,z⟩:=this
  --> x : X;  z : f a b x ≠ 0
  rw [←(hN a b).e];/-> ⊢ 0 < ∫ (x : X), f a b x ^ 2 -/ exact integral_pos_of_integrable_nonneg_nonzero (x:=x) ((sm a b).continuous.pow 2) (hN a b).i (fun _=>sq_nonneg _) (pow_ne_zero 2 z)
 have nr (z:ℝ) (h:0<z) : ∃p:ℝ,p^2*z=1 := ⟨(√z)⁻¹,by rw [inv_pow,sq_sqrt h.le];/-> z : ℝ;  h : 0 < z  ⊢ z⁻¹ * z = 1 -/ field_simp⟩
 have s0:0<s 0 0 := by simpa [N] using ps 1 0 (by simp)
 obtain ⟨r,hr⟩:∃r,r*s 0 0= -s 0 1 := ⟨_,div_mul_cancel₀ _ s0.ne'⟩
 obtain ⟨p,hp⟩:=nr _ s0
 --> p : ℝ;  hp : p ^ 2 * s 0 0 = 1
 obtain ⟨q,hq⟩:=nr _ (ps r 1 (by simp))
 --> q : ℝ;  hq : q ^ 2 * N r 1 = 1
 refine ⟨![f p 0,f (q*r) q],fun c hc=>?_⟩
 --> c : Fin 2 → ℝ;  hc : ∑ a, c a ^ 2 = 1
 --> ⊢ states.IsState (∑ a, c a • ![f p 0, f (q * r) q] a) ∧ states.energy (∑ a, c a • ![f p 0, f (q * r) q] a) ≤ par 0
 rw [show ∑a,c a•![f p 0,f (q*r) q] a=f (c 0*p+c 1*q*r) (c 1*q) by ext x;simp [f];/-> x : X  ⊢ c 0 * (p * cut 0 e x) + c 1 * (q * r * cut 0 e x + q * cut 1 e x) = (c 0 * p + c 1 * q * r) * cut 0 e x + c 1 * q * cut 1 e x -/ ring]
 --> ⊢ states.IsState (f (c 0 * p + c 1 * q * r) (c 1 * q)) ∧ states.energy (f (c 0 * p + c 1 * q * r) (c 1 * q)) ≤ par 0
 have o:N (c 0*p+c 1*q*r) (c 1*q)=1 := by
  simp only [N,Fin.sum_univ_two] at hq hc ⊢;/-> hq : q ^ 2 * (r ^ 2 * s 0 0 + 2 * r * 1 * s 0 1 + 1 ^ 2 * s 1 1) = 1;  hc : c 0 ^ 2 + c 1 ^ 2 = 1  ⊢ (c 0 * p + c 1 * q * r) ^ 2 * s 0 0 + 2 * (c 0 * p + c 1 * q * r) * (c 1 * q) * s 0 1 + (c 1 * q) ^ 2 * s 1 1 = 1 -/ linear_combination hc+c 0^2*hp+c 1^2*hq+2*c 0*c 1*p*q*hr
 generalize c 0*p+c 1*q*r=a at o ⊢
 --> a : ℝ;  o : N a (c 1 * q) = 1
 --> ⊢ states.IsState (f a (c 1 * q)) ∧ states.energy (f a (c 1 * q)) ≤ par 0
 generalize c 1*q=b at o ⊢
 --> b : ℝ;  o : N a b = 1  ⊢ states.IsState (f a b) ∧ states.energy (f a b) ≤ par 0
 refine ⟨⟨sm a b,(k 0).mul_left.add (k 1).mul_left,alin (alw F 0 e (by simp)) (alw F 1 e (by simp)) a b,(hN a b).e.trans o⟩,?_⟩
 --> ⊢ states.energy (f a b) ≤ par 0
 have:states.energy (f a b)=E a b+par 0*N a b := by
  rw [en,←((hE a b).add ((hN a b).mul (par 0))).e];congr 1;ext x;simp only [Q,Fin.sum_univ_six,Fin.sum_univ_three];/-> x : X  ⊢ (long) -/ ring
 rw [this,o];/-> ⊢ E a b + par 0 * 1 ≤ par 0 -/ linarith [ng a b (by rintro rfl rfl;/-> o : N 0 0 = 1;  this : states.energy (f 0 0) = E 0 0 + par 0 * N 0 0  ⊢ False -/ simp [N] at o)]
lemma gen {f:X→ℝ} (c:Continuous f) (k:HasCompactSupport f) {d:X→ℝ} (h:Integrable fun x:X=>(∏l,G 1 (C 0) (x l))/d x) : Integrable fun x=>1/d x*f x^2 := by
 have p (x:X) : ∏l,G 1 (C 0) (x l)≠0 := by unfold G;/-> ⊢ ∏ l, rexp (-1 * ‖x l - C 0‖ ^ 2) ≠ 0 -/ positivity
 obtain ⟨u,_,v⟩:=lim0 (b:=fun x=>f x^2/∏l,G 1 (C 0) (x l)) ((c.pow 2).div (by unfold G;fun_prop) p) (k.mono fun x=>mt (by simp +contextual)) h
 --> u : ℝ → ℝ;  left✝ : Continuous u
 --> v : ∀ (e : ℝ), HI (fun x => (f (e • x) ^ 2 / ∏ l, G 1 (C 0) ((e • x) l)) * ((∏ l, G 1 (C 0) (x l)) / d x)) (u e)
 refine (v 1).i.congr (.of_forall fun x=>?_)
 --> x : X
 --> ⊢ (fun x => (f (1 • x) ^ 2 / ∏ l, G 1 (C 0) ((1 • x) l)) * ((∏ l, G 1 (C 0) (x l)) / d x)) x = (fun x => 1 / d x * f x ^ 2) x
 have:=p x
 --> this : ∏ l, G 1 (C 0) (x l) ≠ 0
 simp only [one_smul];/-> ⊢ (f x ^ 2 / ∏ x_1, G 1 (C 0) (x x_1)) * ((∏ x_1, G 1 (C 0) (x x_1)) / d x) = 1 / d x * f x ^ 2 -/ field_simp
lemma IV {f:X→ℝ} (c:Continuous f) (k:HasCompactSupport f) : (∀i z,Integrable fun x:X=>1/‖x i-C z‖*f x^2) ∧ Integrable fun x=>V x*f x^2 := by
 have o (_:Fin 6):=G0 one_pos (C 0)
 --> o : ∀ (x : Fin 6), HI (G 1 (C 0)) (vol 1)
 have n i z : Integrable fun x:X=>1/‖x i-C z‖*f x^2 := gen c k ((I1 o (GN one_pos 0 z) i).to (fun x=>by rw [Fin.prod_univ_succAbove _ i];ring) rfl).i
 refine ⟨n,?_⟩
 --> ⊢ Integrable (fun x => V x * f x ^ 2) volume
 simp only [V,sum_mul,sub_mul]
 --> ⊢ Integrable (fun x => ∑ x_1, (∑ i, (if i < x_1 then 1 / ‖x x_1 - x i‖ else 0) * f x ^ 2 - (4 / ‖x x_1 - C (-1.4)‖ + 4 / ‖x x_1 - C 1.4‖) * f x ^ 2)) volume
 refine integrable_finset_sum _ fun i _=>Integrable.sub (integrable_finset_sum _ fun j _=>?_) ((((n i (-1.4)).add (n i 1.4)).const_mul 4).congr (.of_forall fun x=>by simp only [Pi.add_apply];/-> i : Fin 6;  x✝ : i ∈ univ;  x : X  ⊢ 4 * (1 / ‖x i - C (-1.4)‖ * f x ^ 2 + 1 / ‖x i - C 1.4‖ * f x ^ 2) = (4 / ‖x i - C (-1.4)‖ + 4 / ‖x i - C 1.4‖) * f x ^ 2 -/ ring))
 --> i : Fin 6;  x✝¹ : i ∈ univ;  j : Fin 6;  x✝ : j ∈ univ
 --> ⊢ Integrable (fun x => (if j < i then 1 / ‖x i - x j‖ else 0) * f x ^ 2) volume
 split_ifs with h
 --> h : j < i  ⊢ Integrable (fun x => 1 / ‖x i - x j‖ * f x ^ 2) volume
 · exact gen c k (I2 o i j h.ne (GE2 one_pos one_pos 0 0)).i
 --> h : ¬j < i  ⊢ Integrable (fun x => 0 * f x ^ 2) volume
 · simp
lemma lip (f:ℝ→ℝ) (h:∀x y,|f x-f y|≤ |x-y|) (c:ℕ→ℝ) {s t:ℝ} (d:|s-t|≤ 1/1000000) : |∑k∈range 40,c k*f (3*k*s)-∑k∈range 40,c k*f (3*k*t)|≤ ∑k∈range 40,|c k| *(3*k)/1000000 := by
 rw [←sum_sub_distrib];refine (abs_sum_le_sum_abs _ _).trans (sum_le_sum fun k _=>?_)
 --> k : ℕ;  x✝ : k ∈ range 40
 --> ⊢ |c k * f (3 * ↑k * s) - c k * f (3 * ↑k * t)| ≤ |c k| * (3 * ↑k) / 1000000
 rw [←mul_sub,abs_mul];grw [h];rw [←mul_sub,abs_mul,abs_of_nonneg (a:=3*(k:ℝ)) (by positivity)];grw [d];/-> ⊢ |c k| * (3 * ↑k * (1 / 1000000)) ≤ |c k| * (3 * ↑k) / 1000000 -/ linarith
def p0 (a:ℝ) := PP (a/(1+a))
def p1 (a:ℝ) := PD (a/(1+a))/(1+a)^2
structure Cell (i:ℕ) (a:ℝ) : Prop where
 n:i<10000
 l:lo i≤ a
 h:i<9999→a≤ hi i
 z:0≤ pl i
 p:pl i≤ p0 a
 q:p0 a≤ ph i
 d:p1 a≤ p0 a/a
 e:aa i≤ p1 a/2+(p0 a-4)/a-p0 a^2/2
def ix (a:ℝ) := ⌊a/(1+a)*1000000⌋₊/100
lemma cell (F:Facts) {a:ℝ} (h:0<a) : Cell (ix a) a := by
 unfold ix
 --> ⊢ Cell (⌊a / (1 + a) * 1000000⌋₊ / 100) a
 generalize ht:a/(1+a)=t
 --> t : ℝ;  ht : a / (1 + a) = t  ⊢ Cell (⌊t * 1000000⌋₊ / 100) a
 have t0:0<t := by rw [←ht];/-> ⊢ 0 < a / (1 + a) -/ positivity
 have ta:t*(1+a)=a := by rw [←ht];/-> ⊢ a / (1 + a) * (1 + a) = a -/ field_simp
 have t1:t<1 := by nlinarith
 have l:=Nat.floor_le (a:=t*1000000) (by positivity)
 --> l : ↑⌊t * 1000000⌋₊ ≤ t * 1000000
 have u:=Nat.lt_floor_add_one (t*1000000)
 --> u : t * 1000000 < ↑⌊t * 1000000⌋₊ + 1
 generalize ⌊t*1000000⌋₊=n at *
 --> n : ℕ;  l : ↑n ≤ t * 1000000;  u : t * 1000000 < ↑n + 1  ⊢ Cell (n / 100) a
 have hn:n<1000000 := by rify;/-> ⊢ ↑n < 1000000 -/ linarith
 have L:tt n≤ t := by unfold tt;/-> ⊢ ↑n / 1000000 ≤ t -/ linarith
 have U:t≤ tt (n+1) := by unfold tt;push_cast;/-> ⊢ t ≤ (↑n + 1) / 1000000 -/ linarith
 have U1:tt (n+1)≤ 1 := by unfold tt;rw [div_le_one (by norm_num)];/-> ⊢ ↑(n + 1) ≤ 1000000 -/ exact_mod_cast hn
 have d:|t-tt n|≤ 1/1000000 := by rw [abs_of_nonneg (by linarith),tt];/-> ⊢ t - ↑n / 1000000 ≤ 1 / 1000000 -/ linarith
 have A:|PP t-PP (tt n)|≤ e0 := lip cos abs_cos_sub_cos_le _ d
 have B:|PD t-PD (tt n)|≤ e1 := lip sin abs_sin_sub_sin_le _ d
 rw [abs_le] at A B
 --> A : -e0 ≤ PP t - PP (tt n) ∧ PP t - PP (tt n) ≤ e0
 --> B : -e1 ≤ PD t - PD (tt n) ∧ PD t - PD (tt n) ≤ e1
 obtain ⟨z,p,q,r,s⟩:=F.2.2.1 n hn
 --> z : 0 ≤ pl (n / 100);  p : pl (n / 100) ≤ PP (tt n) - e0;  q : PP (tt n) + e0 ≤ ph (n / 100)
 --> r : PD (tt n) + e1 ≤ 4 * pl (n / 100)
 --> s : ∀ s < 2, 0 ≤ tt (n + s) * XX n + (pl (n / 100) - 4) * (1 - tt (n + s))
 have P:pl (n/100)≤ PP t := by linarith
 have R:PP t≤ ph (n/100) := by linarith
 have i1:((n/100:ℕ):ℝ)*100≤ n := by norm_cast;/-> ⊢ n / 100 * 100 ≤ n -/ omega
 have i2:(n:ℝ)+1≤ ((n/100:ℕ)+1)*100 := by norm_cast;/-> ⊢ n + 1 ≤ (n / 100 + 1) * 100 -/ omega
 have e:p1 a=PD t*(1-t)^2 := by rw [p1,←ht];field_simp;/-> ⊢ PD (a / (1 + a)) = PD (a / (1 + a)) * (1 + a - a) ^ 2 -/ ring
 have e':p0 a=PP t := by rw [p0,ht]
 have ia (v:ℝ) : v/a=v*(1-t)/t := by rw [←ht];field_simp;/-> ⊢ v = v * (1 + a - a) -/ ring
 refine ⟨by omega,?_,fun k=>?_,z,e'▸P,e'▸R,?_,?_⟩
 --> ⊢ lo (n / 100) ≤ a
 · rw [lo,div_le_iff₀ (by linarith)];/-> ⊢ ↑(n / 100) ≤ a * (10000 - ↑(n / 100)) -/ nlinarith only [ta,h,i1,l]
 --> k : n / 100 < 9999  ⊢ a ≤ hi (n / 100)
 · rw [hi,if_pos k,lo,Nat.cast_succ]
   --> ⊢ a ≤ (↑(n / 100) + 1) / (10000 - (↑(n / 100) + 1))
   have:((n/100:ℕ):ℝ)<9999 := by exact_mod_cast k
   rw [le_div_iff₀ (by linarith)];/-> ⊢ a * (10000 - (↑(n / 100) + 1)) ≤ ↑(n / 100) + 1 -/ nlinarith only [ta,h,i2,u]
 --> ⊢ p1 a ≤ p0 a / a
 · rw [e,e',ia,le_div_iff₀ t0];grw [show PD t≤ 4*PP t by linarith]
   --> ⊢ 4 * PP t * (1 - t) ^ 2 * t ≤ PP t * (1 - t)
   nlinarith only [mul_nonneg (mul_nonneg (z.trans P) (sub_pos.2 t1).le) (sq_nonneg (2*t-1))]
 --> ⊢ aa (n / 100) ≤ p1 a / 2 + (p0 a - 4) / a - p0 a ^ 2 / 2
 · have s0:=s 0 (by simp);have s1:=s 1 (by simp);rw [add_zero] at s0
   --> s0 : 0 ≤ tt n * XX n + (pl (n / 100) - 4) * (1 - tt n)
   --> s1 : 0 ≤ tt (n + 1) * XX n + (pl (n / 100) - 4) * (1 - tt (n + 1))
   have w:-XX n≤ (PP t-4)*(1-t)/t := by
    rw [le_div_iff₀ t0]
    --> ⊢ -XX n * t ≤ (PP t - 4) * (1 - t)
    rcases le_total (XX n) (pl (n/100)-4) with k|k <;> nlinarith only [k,s0,s1,L,U,P,t1]
   have m:min ((PD (tt n)-e1)*(1-tt (n+1))^2) ((PD (tt n)-e1)*(1-tt n)^2)≤ PD t*(1-t)^2 := by
    refine le_trans ?_ (mul_le_mul_of_nonneg_right (show PD (tt n)-e1≤ PD t by linarith) (sq_nonneg _))
    --> ⊢ … ≤ (PD (tt n) - e1) * (1 - t) ^ 2
    rcases le_total 0 (PD (tt n)-e1) with k|k
    --> k : 0 ≤ PD (tt n) - e1
    · exact min_le_of_left_le (mul_le_mul_of_nonneg_left (by nlinarith only [U,U1]) k)
    --> k : PD (tt n) - e1 ≤ 0
    · exact min_le_of_right_le (mul_le_mul_of_nonpos_left (by nlinarith only [L,t1]) k)
   rw [e,e',ia];unfold XX at w;/-> w : -(min ((PD (tt n) - e1) * (1 - tt (n + 1)) ^ 2) ((PD (tt n) - e1) * (1 - tt n) ^ 2) / 2 - ph (n / 100) ^ 2 / 2 - aa (n / 100)) ≤ (PP t - 4) * (1 - t) / t  ⊢ aa (n / 100) ≤ PD t * (1 - t) ^ 2 / 2 + (PP t - 4) * (1 - t) / t - PP t ^ 2 / 2 -/ linarith [pow_le_pow_left₀ (z.trans P) R 2]
lemma two (F:Facts) {a b c:ℝ} (h:0<a) (l:a≤ b) (s:2.8≤ a+b) (t:b≤ a+2.8) (hc:c≤ (a^2+b^2-7.84)/(2*a*b)) : par 3≤ aa (ix a)+aa (ix b)+WW (ix a)-c*(p0 a*p0 b) := by
 have k:=h.trans_le l
 --> k : 0 < b
 have A:=cell F h;have B:=cell F k
 --> A : Cell (ix a) a;  B : Cell (ix b) b
 have o:ix a≤ ix b := Nat.div_le_div_right (Nat.floor_mono (mul_le_mul_of_nonneg_right (by rw [div_le_div_iff₀ (by linarith) (by linarith)];linarith) (by norm_num)))
 generalize ix a=i at *;generalize ix b=j at *
 --> i : ℕ;  A : Cell i a;  j : ℕ;  B : Cell j b;  o : i ≤ j
 --> ⊢ par 3 ≤ aa i + aa j + WW i - c * (p0 a * p0 b)
 have c1:c≤ 1 := hc.trans ((div_le_one (by positivity)).2 (by nlinarith))
 have u:c≤ UU i j := by
  unfold UU;split_ifs with w;swap;/-> w : ¬(0 < i ∧ i < 9999 ∧ 0 < j ∧ j < 9999)  ⊢ c ≤ 1 -/ exact c1
  --> w : 0 < i ∧ i < 9999 ∧ 0 < j ∧ j < 9999
  --> ⊢ c ≤ min 1 (max ((hi i ^ 2 + hi j ^ 2 - 7.84) / (2 * lo i * lo j)) ((hi i ^ 2 + hi j ^ 2 - 7.84) / (2 * hi i * hi j)))
  have lp (i:ℕ) (h:0< i) (k:i<10000) : 0<lo i := div_pos (by exact_mod_cast h) (sub_pos.2 (by exact_mod_cast k))
  have:=lp i w.1 A.n;have:=lp j w.2.2.1 B.n
  --> this✝ : 0 < lo i;  this : 0 < lo j
  have x:=A.h w.2.1;have y:=B.h w.2.2.2;have:=A.l;have:=B.l;have:=h.trans_le x;have:=k.trans_le y
  --> x : a ≤ hi i;  y : b ≤ hi j;  this✝² : lo i ≤ a;  this✝¹ : lo j ≤ b;  this✝ : 0 < hi i
  --> this : 0 < hi j
  refine le_min c1 (hc.trans (le_trans (b:=(hi i^2+hi j^2-7.84)/(2*a*b)) (by gcongr) ?_))
  --> ⊢ (hi i ^ 2 + hi j ^ 2 - 7.84) / (2 * a * b) ≤ max … …
  rcases le_total 0 (hi i^2+hi j^2-7.84) with z|z
  --> z : 0 ≤ hi i ^ 2 + hi j ^ 2 - 7.84
  · exact le_max_of_le_left (by gcongr)
  --> z : hi i ^ 2 + hi j ^ 2 - 7.84 ≤ 0
  · refine le_max_of_le_right ?_
    --> ⊢ (hi i ^ 2 + hi j ^ 2 - 7.84) / (2 * a * b) ≤ (hi i ^ 2 + hi j ^ 2 - 7.84) / (2 * hi i * hi j)
    simp only [div_eq_mul_inv];/-> ⊢ (hi i ^ 2 + hi j ^ 2 - 7.84) * (2 * a * b)⁻¹ ≤ (hi i ^ 2 + hi j ^ 2 - 7.84) * (2 * hi i * hi j)⁻¹ -/ exact mul_le_mul_of_nonpos_left (by gcongr) z
 rcases F.2.2.2.2.2.1 i A.n j B.n with w|w|w|w
 --> w : j < i
 · omega
 --> w : j < 9999 ∧ hi i + hi j < 2.79999999977
 · linarith [A.h (by omega),B.h w.1,w.2]
 --> w : i < 9999 ∧ hi i + 2.80000000023 < lo j
 · linarith [A.h w.1,B.l,w.2]
 --> w : par 3 ≤ aa i + aa j + WW i - max (UU i j * (pl i * pl j)) (UU i j * (ph i * ph j))
 have x:=A.z.trans A.p;have y:=B.z.trans B.p
 --> x : 0 ≤ p0 a;  y : 0 ≤ p0 b
 refine w.trans (sub_le_sub_left ((mul_le_mul_of_nonneg_right u (mul_nonneg x y)).trans ?_) _)
 --> ⊢ UU i j * (p0 a * p0 b) ≤ max (UU i j * (pl i * pl j)) (UU i j * (ph i * ph j))
 rcases le_total 0 (UU i j) with z|z
 --> z : 0 ≤ UU i j
 · exact le_max_of_le_right (mul_le_mul_of_nonneg_left (mul_le_mul A.q B.q y (x.trans A.q)) z)
 --> z : UU i j ≤ 0
 · exact le_max_of_le_left (mul_le_mul_of_nonpos_left (mul_le_mul A.p B.p B.z x) z)
def ro (e z:ℝ) (y:Space) := √(‖y-C z‖^2+e)
def fl (e z:ℝ) (k:Fin 3) (y:Space) := p0 (ro e z y)/ro e z y*(y k-C z k)
def dl (e z:ℝ) (k:Fin 3) (y:Space) := p0 (ro e z y)/ro e z y+(p1 (ro e z y)-p0 (ro e z y)/ro e z y)*((y k-C z k)^2/ro e z y^2)
def side (s:Bool) := C (if s then -1.4 else 1.4)
def Loc (i:ℕ) (s:Bool) (y:Space) := i<10000 ∧ (i<9999→‖y-side s‖≤ hi i)
def Y (e k y) := (dl e (-1.4) k y+dl e 1.4 k y-(fl e (-1.4) k y+fl e 1.4 k y)^2)/2
section
variable {e:ℝ} (h:0<e)
include h
lemma rp (z y) : 0<ro e z y := by unfold ro;/-> ⊢ 0 < √(‖y - C z‖ ^ 2 + e) -/ positivity
lemma rs (z y) : ro e z y^2=‖y-C z‖^2+e := sq_sqrt (by positivity)
lemma rl (z y) : ‖y-C z‖≤ ro e z y := le_sqrt_of_sq_le (by linarith)
lemma dfl (z k y) : HasDerivAt (fun t:ℝ=>fl e z k (y+t•EuclideanSpace.single k 1)) (dl e z k y) 0 := by
 have p:=rp h z y
 --> p : 0 < ro e z y
 have a:HasDerivAt (fun t:ℝ=>ro e z (y+t•EuclideanSpace.single k 1)) ((y k-C z k)/ro e z y) 0 := (((dns y (C z) k).add_const e).sqrt (by positivity)).congr_deriv (by simp [ro];/-> ⊢ 2 * (y.ofLp k - (C z).ofLp k) / (2 * √(‖y - C z‖ ^ 2 + e)) = (y.ofLp k - (C z).ofLp k) / √(‖y - C z‖ ^ 2 + e) -/ field_simp)
 have b t : HasDerivAt PP (PD t) t := HasDerivAt.fun_sum fun k _=>(((hasDerivAt_id' t).const_mul _).cos.const_mul _).congr_deriv (by ring)
 have c:=(b _).comp 0 (a.fun_div (a.const_add 1) (by simp;/-> ⊢ ¬1 + ro e z y = 0 -/ positivity))
 have d:HasDerivAt (fun t:ℝ=>(y+t•EuclideanSpace.single k 1:Space) k-C z k) 1 0 := by simpa using (hasDerivAt_id (0:ℝ)).const_add (y k)
 refine ((c.fun_div a (rp h _ _).ne').mul d).congr_deriv ?_
 simp [dl,p0,p1];field_simp;ring
lemma cfl (z k) : Continuous (fl e z k) ∧ Continuous (dl e z k) := by
 unfold fl dl p0 p1 PP PD ro;constructor <;> fun_prop (disch:=intros;positivity)
lemma rad (F:Facts) (z y) : aa (ix (ro e z y))≤ ∑k,(dl e z k y-fl e z k y^2)/2-4/ro e z y := by
 have p:=rp h z y;have c:=cell F p
 --> p : 0 < ro e z y;  c : Cell (ix (ro e z y)) (ro e z y)
 have w:0≤ 1-‖y-C z‖^2/ro e z y^2 := by rw [sub_nonneg,div_le_one (by positivity),rs h];/-> ⊢ ‖y - C z‖ ^ 2 ≤ ‖y - C z‖ ^ 2 + e -/ linarith
 simp only [ns,PiLp.sub_apply] at w
 --> w : 0 ≤ 1 - ((y.ofLp 0 - (C z).ofLp 0) ^ 2 + (y.ofLp 1 - (C z).ofLp 1) ^ 2 + (y.ofLp 2 - (C z).ofLp 2) ^ 2) / ro e z y ^ 2
 simp only [Fin.sum_univ_three,fl,dl]
 linear_combination c.e+mul_nonneg w (add_nonneg (sub_nonneg.2 c.d) (sq_nonneg (p0 (ro e z y))))/2
lemma loc1 (F:Facts) (z w y) (r:‖C z-C w‖=2.8) (l:ro e z y≤ ro e w y) : par 3≤ aa (ix (ro e z y))+aa (ix (ro e w y))+WW (ix (ro e z y))-∑k,fl e z k y*fl e w k y := by
 have a:=rp h z y;have b:=rp h w y
 --> a : 0 < ro e z y;  b : 0 < ro e w y
 have t:=norm_sub_le_norm_sub_add_norm_sub y (C z) (C w)
 --> t : ‖y - C w‖ ≤ ‖y - C z‖ + ‖C z - C w‖
 have s:=norm_sub_le_norm_sub_add_norm_sub (C z) y (C w)
 --> s : ‖C z - C w‖ ≤ ‖C z - y‖ + ‖y - C w‖
 rw [r] at s t;rw [norm_sub_rev] at s
 --> t : ‖y - C w‖ ≤ ‖y - C z‖ + 2.8;  s : 2.8 ≤ ‖y - C z‖ + ‖y - C w‖
 have:=two F (c:=(2*∑k,(y k-C z k)*(y k-C w k))/(2*ro e z y*ro e w y)) a l (by linarith [rl h z y,rl h w y]) (by
  --> ⊢ ro e w y ≤ ro e z y + 2.8
  apply le_of_sq_le_sq _ (by positivity)
  --> ⊢ ro e w y ^ 2 ≤ (ro e z y + 2.8) ^ 2
  linarith [rs h z y,rs h w y,rl h z y,pow_le_pow_left₀ (norm_nonneg _) t 2]) (by
  --> ⊢ (2 * ∑ k, (y.ofLp k - (C z).ofLp k) * (y.ofLp k - (C w).ofLp k)) / (2 * ro e z y * ro e w y) ≤ (ro e z y ^ 2 + ro e w y ^ 2 - 7.84) / (2 * ro e z y * ro e w y)
  apply div_le_div_of_nonneg_right _ (by positivity)
  --> ⊢ 2 * ∑ k, (y.ofLp k - (C z).ofLp k) * (y.ofLp k - (C w).ofLp k) ≤ ro e z y ^ 2 + ro e w y ^ 2 - 7.84
  have q:=congrArg (·^2) r
  --> q : ‖C z - C w‖ ^ 2 = 2.8 ^ 2
  simp only [rs h,ns,PiLp.sub_apply,Fin.sum_univ_three] at q ⊢;linarith)
 --> this : par 3 ≤ aa (ix (ro e z y)) + aa (ix (ro e w y)) + WW (ix (ro e z y)) - (2 * ∑ k, (y.ofLp k - (C z).ofLp k) * (y.ofLp k - (C w).ofLp k)) / (2 * ro e z y * ro e w y) * (p0 (ro e z y) * p0 (ro e w y))
 simp only [Fin.sum_univ_three,fl] at this ⊢;linear_combination this
lemma loc2 (F:Facts) (y) : ∃i s,Loc i s y ∧ par 3≤ ∑k,Y e k y-4/ro e (-1.4) y-4/ro e 1.4 y+WW i := by
 have a:=rad h F (-1.4) y;have b:=rad h F 1.4 y
 --> a : aa (ix (ro e (-1.4) y)) ≤ ∑ k, (dl e (-1.4) k y - fl e (-1.4) k y ^ 2) / 2 - 4 / ro e (-1.4) y
 --> b : aa (ix (ro e 1.4 y)) ≤ ∑ k, (dl e 1.4 k y - fl e 1.4 k y ^ 2) / 2 - 4 / ro e 1.4 y
 have c z:=cell F (rp h z y)
 --> c : ∀ (z : ℝ), Cell (ix (ro e z y)) (ro e z y)
 rcases le_total (ro e (-1.4) y) (ro e 1.4 y) with l|l
 --> l : ro e (-1.4) y ≤ ro e 1.4 y
 · refine ⟨_,true,⟨(c (-1.4)).n,fun k=>(rl h _ y).trans ((c _).h k)⟩,?_⟩
   --> ⊢ par 3 ≤ ∑ k, Y e k y - 4 / ro e (-1.4) y - 4 / ro e 1.4 y + WW (ix (ro e (-1.4) y))
   have d:=loc1 h F _ _ y CR l
   --> d : par 3 ≤ aa (ix (ro e (-1.4) y)) + aa (ix (ro e 1.4 y)) + WW (ix (ro e (-1.4) y)) - ∑ k, fl e (-1.4) k y * fl e 1.4 k y
   simp only [Y,Fin.sum_univ_three] at a b d ⊢;linarith
 --> l : ro e 1.4 y ≤ ro e (-1.4) y
 · refine ⟨_,false,⟨(c 1.4).n,fun k=>(rl h _ y).trans ((c _).h k)⟩,?_⟩
   --> ⊢ par 3 ≤ ∑ k, Y e k y - 4 / ro e (-1.4) y - 4 / ro e 1.4 y + WW (ix (ro e 1.4 y))
   have d:=loc1 h F _ _ y (by rw [norm_sub_rev,CR]) l
   --> d : par 3 ≤ aa (ix (ro e 1.4 y)) + aa (ix (ro e (-1.4) y)) + WW (ix (ro e 1.4 y)) - ∑ k, fl e 1.4 k y * fl e (-1.4) k y
   simp only [Y,Fin.sum_univ_three] at a b d ⊢;linarith
lemma kin {f} (s:Sm f) (K:HasCompactSupport f) (i k) : ∃g:X→ℝ,HI g 0 ∧ ∀x,Y e k (x i)*f x^2≤ D f i k x^2/2+g x := by
 have c:=s.continuous;have c1:=cD s i k
 --> c : Continuous f;  c1 : Continuous (D f i k)
 have c2 z:=(cfl h z k).1
 --> c2 : ∀ (z : ℝ), Continuous (fl e z k)
 have c3 z:=(cfl h z k).2
 --> c3 : ∀ (z : ℝ), Continuous (dl e z k)
 let a (x:X):=fl e (-1.4) k (x i)+fl e 1.4 k (x i)
 let b (x:X):=dl e (-1.4) k (x i)+dl e 1.4 k (x i)
 have u:=ic (g:=fun x=>b x*f x^2) K (by fun_prop) (by simp +contextual)
 --> u : HI (fun x => b x * f x ^ 2) (∫ (x : X), b x * f x ^ 2)
 have v:=ic (g:=fun x=>a x*(2*f x*D f i k x)) K (by fun_prop) (by simp +contextual)
 --> v : HI (fun x => a x * (2 * f x * D f i k x)) (∫ (x : X), a x * (2 * f x * D f i k x))
 have w:=ic (g:=fun x=>a x*f x^2) K (by fun_prop) (by simp +contextual)
 --> w : HI (fun x => a x * f x ^ 2) (∫ (x : X), a x * f x ^ 2)
 have t:=integral_bilinear_hasLineDerivAt_right_eq_neg_left_of_integrable (B:=ContinuousLinearMap.mul ℝ ℝ) (f:=a) (f':=b) (g:=fun x=>f x^2) (g':=fun x=>2*f x*D f i k x) (v:=ev i k) u.i v.i w.i
  (fun x _=>by simpa [HasLineDerivAt,a,b,ev] using (dfl h (-1.4) k (x i)).fun_add (dfl h 1.4 k (x i))) (fun x _=>((ld s i k x).pow 2).congr_deriv (by simp))
 --> t : ∫ (x : X), ((ContinuousLinearMap.mul ℝ ℝ) (a x)) (2 * f x * D f i k x) ∂volume = -∫ (x : X), ((ContinuousLinearMap.mul ℝ ℝ) (b x)) (f x ^ 2) ∂volume
 simp only [ContinuousLinearMap.mul_apply'] at t
 --> t : ∫ (x : X), a x * (2 * f x * D f i k x) ∂volume = -∫ (x : X), b x * f x ^ 2 ∂volume
 refine ⟨_,((u.add v).mul (1/2)).to (fun _=>rfl) (by linarith),fun x=>?_⟩
 --> x : X
 --> ⊢ Y e k (x i) * f x ^ 2 ≤ D f i k x ^ 2 / 2 + 1 / 2 * (b x * f x ^ 2 + a x * (2 * f x * D f i k x))
 change (b x-a x^2)/2*_≤ _
 --> ⊢ (b x - a x ^ 2) / 2 * f x ^ 2 ≤ D f i k x ^ 2 / 2 + 1 / 2 * (b x * f x ^ 2 + a x * (2 * f x * D f i k x))
 linarith [sq_nonneg (D f i k x+a x*f x)]
end
def ft (i:ℕ) (s:Bool) (y:Space) : Fin 9→ℝ :=
 let u k:=kk i*(y-side s) k
 if s then ![gg i,ff i,0,u 0,u 1,u 2,0,0,0] else ![gg i,0,ff i,0,0,0,u 0,u 1,u 2]
lemma fd (i j s t x y) : ∑k,ft i s x k*ft j t y k=gg i*gg j+if s=t then ff i*ff j+kk i*kk j*(‖x-side s‖^2+‖y-side t‖^2-‖x-y‖^2)/2 else 0 := by
 cases s <;> cases t <;> simp [ft,Fin.sum_univ_succ,ns] <;> ring
lemma pr (F:Facts) {i j s t x y} (A:Loc i s x) (B:Loc j t y) (n:x≠y) : ∑k,ft i s x k*ft j t y k≤ 1/‖x-y‖ := by
 rw [fd];have z:=F.2.2.2.1
 --> z : ff 9999 = 0 ∧ gg 9999 = 0 ∧ kk 9999 = 0
 --> ⊢ (gg i * gg j + if s = t then ff i * ff j + kk i * kk j * (‖x - side s‖ ^ 2 + ‖y - side t‖ ^ 2 - ‖x - y‖ ^ 2) / 2 else 0) ≤ 1 / ‖x - y‖
 have i1:=A.1;have j1:=B.1
 --> i1 : i < 10000;  j1 : j < 10000
 by_cases u:i=9999;/-> u : i = 9999 -/ simp [u,z]
 --> u : ¬i = 9999
 by_cases v:j=9999;/-> v : j = 9999 -/ simp [v,z]
 --> v : ¬j = 9999
 have a:=A.2 (by omega);have b:=B.2 (by omega)
 --> a : ‖x - side s‖ ≤ hi i;  b : ‖y - side t‖ ≤ hi j
 have d:0<‖x-y‖ := norm_pos_iff.2 (sub_ne_zero.2 n)
 obtain ⟨k,g,m⟩:=F.2.2.2.2.1 i i1 j j1
 --> k : 0 ≤ kk i;  g : gg i * gg j * (2.8 + hi i + hi j) ≤ 1
 --> m : 8 * (ff i * ff j + gg i * gg j + kk i * kk j * (hi i ^ 2 + hi j ^ 2) / 2) ^ 3 ≤ 27 * (kk i * kk j)
 have K:=mul_nonneg k (F.2.2.2.2.1 j j1 i i1).1
 --> K : 0 ≤ kk i * kk j
 split_ifs with w
 --> w : s = t  ⊢ gg i * gg j + (ff i * ff j + …) ≤ 1 / ‖x - y‖
 · grw [a,b]
   --> ⊢ gg i * gg j + (ff i * ff j + kk i * kk j * (hi i ^ 2 + hi j ^ 2 - ‖x - y‖ ^ 2) / 2) ≤ 1 / ‖x - y‖
   generalize ‖x-y‖=r at *;generalize kk i*kk j=q at *
   --> r : ℝ;  d : 0 < r;  q : ℝ
   --> m : 8 * (ff i * ff j + gg i * gg j + q * (hi i ^ 2 + hi j ^ 2) / 2) ^ 3 ≤ 27 * q;  K : 0 ≤ q
   --> ⊢ gg i * gg j + (ff i * ff j + q * (hi i ^ 2 + hi j ^ 2 - r ^ 2) / 2) ≤ 1 / r
   have:27*q≤ 8*(1/r+q*r^2/2)^3 := by
    have:8*(1/r+q*r^2/2)^3=27*q+(q*r^3-1)^2*(q*r^3+8)/r^3 := by field_simp;/-> ⊢ 8 * (2 + r ^ 3 * q) ^ 3 = 2 ^ 3 * (r ^ 3 * q * 27 + (r ^ 3 * q - 1) ^ 2 * (r ^ 3 * q + 8)) -/ ring
    rw [this];/-> ⊢ 27 * q ≤ 27 * q + (q * r ^ 3 - 1) ^ 2 * (q * r ^ 3 + 8) / r ^ 3 -/ exact le_add_of_nonneg_right (by positivity)
   linarith [le_of_pow_le_pow_left₀ (by simp) (by positivity) (le_of_mul_le_mul_left (m.trans this) (by norm_num))]
 --> w : ¬s = t  ⊢ gg i * gg j + 0 ≤ 1 / ‖x - y‖
 · have r:‖side s-side t‖=2.8 := by cases s <;> cases t <;> simp [side,CR,norm_sub_rev (C 1.4)] at w ⊢
   have l:=dist_triangle4 x (side s) (side t) y
   --> l : dist x y ≤ dist x (side s) + dist (side s) (side t) + dist (side t) y
   simp only [dist_eq_norm,r,norm_sub_rev (side t) y] at l
   --> l : ‖x - y‖ ≤ ‖x - side s‖ + 2.8 + ‖y - side t‖
   rw [le_div_iff₀ d];/-> ⊢ (gg i * gg j + 0) * ‖x - y‖ ≤ 1 -/ rcases le_total 0 (gg i*gg j) with p|p <;> nlinarith only [p,l,a,b,g,d]
lemma rep (F:Facts) {n:Fin 6→ℕ} {s:Fin 6→Bool} {x:X} (A:∀i,Loc (n i) (s i) (x i)) (N:∀i j,j< i→x i≠x j) : ∑i,WW (n i)-par 1^2-par 2^2/2≤ ∑i,∑j,if j< i then 1/‖x i-x j‖ else 0 := by
 let T:Fin 9→ℝ:=![par 2,par 1,par 1,0,0,0,0,0,0]
 let u i:=ft (n i) (s i) (x i)
 have a i : WW (n i)≤ ∑k,(T k*u i k-u i k*u i k/2) := by
  have p:∑k,T k*u i k=par 2*gg (n i)+par 1*ff (n i) := by simp only [u];/-> ⊢ ∑ x_1, T x_1 * ft (n i) (s i) (x i) x_1 = par 2 * gg (n i) + par 1 * ff (n i) -/ cases s i <;> simp [T,ft,Fin.sum_univ_succ]
  have q:kk (n i)^2*‖x i-side (s i)‖^2≤ kk (n i)^2*hi (n i)^2 := by
   by_cases h:n i=9999
   --> h : n i = 9999
   · simp [h,F.2.2.2.1]
   --> h : ¬n i = 9999
   · have:=(A i).1
     --> this : n i < 10000
     grw [(A i).2 (by omega)]
  rw [sum_sub_distrib,p,←sum_div,fd,if_pos rfl,sub_self,norm_zero,WW];/-> ⊢ par 1 * ff (n i) + par 2 * gg (n i) - (ff (n i) ^ 2 + gg (n i) ^ 2 + kk (n i) ^ 2 * hi (n i) ^ 2) / 2 ≤ par 2 * gg (n i) + par 1 * ff (n i) - (gg (n i) * gg (n i) + (ff (n i) * ff (n i) + kk (n i) * kk (n i) * (‖x i - side (s i)‖ ^ 2 + ‖x i - side (s i)‖ ^ 2 - 0 ^ 2) / 2)) / 2 -/ linarith
 have b k : ∑i,(T k*u i k-u i k*u i k/2)≤ T k^2/2+∑i,∑j,if j< i then u i k*u j k else 0 := by
  simp only [Fin.sum_univ_six];simp;linarith [sq_nonneg (u 0 k+u 1 k+u 2 k+u 3 k+u 4 k+u 5 k-T k)]
 have c:=sum_le_sum (s:=univ) fun k _=>b k
 --> c : ∑ i, ∑ i_1, (T i * u i_1 i - u i_1 i * u i_1 i / 2) ≤ ∑ i, (T i ^ 2 / 2 + ∑ i_1, ∑ j, if j < i_1 then u i_1 i * u j i else 0)
 rw [sum_comm,sum_add_distrib] at c
 --> c : ∑ y, ∑ x, (T x * u y x - u y x * u y x / 2) ≤ ∑ x, T x ^ 2 / 2 + ∑ x, ∑ i, ∑ j, if j < i then u i x * u j x else 0
 have d:(∑k,∑i,∑j,if j< i then u i k*u j k else 0)≤ ∑i,∑j,if j< i then 1/‖x i-x j‖ else 0 := by
  rw [sum_comm];refine sum_le_sum fun i _=>?_
  --> i : Fin 6;  x✝ : i ∈ univ
  --> ⊢ (∑ x, ∑ j, if j < i then u i x * u j x else 0) ≤ ∑ j, if j < i then 1 / ‖x i - x j‖ else 0
  rw [sum_comm];refine sum_le_sum fun j _=>?_
  --> j : Fin 6;  x✝ : j ∈ univ
  --> ⊢ (∑ x, if j < i then u i x * u j x else 0) ≤ if j < i then 1 / ‖x i - x j‖ else 0
  split_ifs with h;/-> h : j < i  ⊢ ∑ x, u i x * u j x ≤ 1 / ‖x i - x j‖ -/ exacts [pr F (A i) (A j) (N i j h),by simp]
 have t:∑k,T k^2/2=par 1^2+par 2^2/2 := by simp [T,Fin.sum_univ_succ];/-> ⊢ par 2 ^ 2 / 2 + par 1 ^ 2 = par 1 ^ 2 + par 2 ^ 2 / 2 -/ ring
 linarith [sum_le_sum (s:=univ) fun i _=>a i]
lemma aen : ∀ᵐx:X,∀i j,j< i→x i≠x j := …  -- left out, as it's much like another proof
lemma lower (F:Facts) {f} (S:states.IsState f) : 6*par 3-par 1^2-par 2^2/2+40/7≤ states.energy f := by
 obtain ⟨s,K,_,n⟩:=S
 --> s : ContDiff ℝ (↑⊤) f;  K : HasCompactSupport f;  left✝ : states.Allowed f
 --> n : ∫ (x : Fin 6 → Space), f x ^ 2 = 1
 have c:=s.continuous
 --> c : Continuous f
 obtain ⟨iN,iV⟩:=IV c K
 --> iN : ∀ (i : Fin 6) (z : ℝ), Integrable (fun x => 1 / ‖x i - C z‖ * f x ^ 2) volume
 --> iV : Integrable (fun x => V x * f x ^ 2) volume
 have N:HI (fun x=>f x^2) 1 := ⟨.of_integral_ne_zero (by simp [n]),n⟩
 have E:HI (fun x=>(∑i,∑k,D f i k x^2/2)+(V x+40/7)*f x^2) (states.energy f) := by
  refine ⟨?_,(en f).symm⟩;simp only [add_mul]
  --> ⊢ Integrable (fun x => ∑ i, ∑ k, D f i k x ^ 2 / 2 + (V x * f x ^ 2 + 40 / 7 * f x ^ 2)) volume
  exact Integrable.add (integrable_finset_sum _ fun i _=>integrable_finset_sum _ fun k _=>(ic (f:=D f i k) (K.fderiv_apply ℝ _) (by have:=cD s i k;fun_prop) (by simp +contextual)).i) (iV.add (N.i.const_mul _))
 have R i z : ∃u:ℝ→ℝ,Tendsto u (𝓝[>] 0) (𝓝 0) ∧ ∀e,0<e→HI (fun x:X=>1/‖x i-C z‖*f x^2-1/ro e z (x i)*f x^2) (u e) := by
  have a:∀ᵐx:X,0<‖x i-C z‖ := (Measure.ae_eval_ne (fun _:Fin 6=>(volume:Measure Space)) i (C z)).mono fun x h=>norm_pos_iff.2 (sub_ne_zero.2 h)
  have m e : AEStronglyMeasurable (fun x:X=>1/ro e z (x i)*f x^2) volume := Measurable.aestronglyMeasurable (by unfold ro;/-> e : ℝ  ⊢ Measurable fun x => 1 / √(‖x i - C z‖ ^ 2 + e) * f x ^ 2 -/ fun_prop)
  have b e (h:0<e) : ∀ᵐx:X,‖1/ro e z (x i)*f x^2‖≤ 1/‖x i-C z‖*f x^2 := a.mono fun x p=>by
   --> e : ℝ;  h : 0 < e;  x : X;  p : 0 < ‖x i - C z‖
   --> ⊢ ‖1 / ro e z (x i) * f x ^ 2‖ ≤ 1 / ‖x i - C z‖ * f x ^ 2
   rw [norm_of_nonneg (by unfold ro;positivity)];gcongr;/-> ⊢ ‖x i - C z‖ ≤ ro e z (x i) -/ exact rl h _ _
  have t:=tendsto_integral_filter_of_dominated_convergence (l:=𝓝[>] (0:ℝ)) (f:=fun x:X=>1/‖x i-C z‖*f x^2) _ (.of_forall m) (eventually_nhdsWithin_of_forall b) (iN i z) (a.mono fun x p=>
   (tendsto_const_nhds.div ((Continuous.tendsto' (f:=fun e=>ro e z (x i)) (by unfold ro;fun_prop) 0 _ (by simp [ro])).mono_left nhdsWithin_le_nhds) p.ne').mul_const _)
  --> t : Tendsto (fun n => ∫ (a : X), 1 / ro n z (a i) * f a ^ 2 ∂volume) (𝓝[>] 0) (𝓝 (∫ (a : X), 1 / ‖a i - C z‖ * f a ^ 2 ∂volume))
  refine ⟨_,?_,fun e h=>(HI.mk (iN i z) rfl).sub ⟨(iN i z).mono' (m e) (b e h),rfl⟩⟩
  --> ⊢ Tendsto (fun e => (∫ (x : X), 1 / ‖x i - C z‖ * f x ^ 2) - ∫ (x : X), 1 / ro e z (x i) * f x ^ 2) (𝓝[>] 0) (𝓝 0)
  convert t.const_sub (∫x:X,1/‖x i-C z‖*f x^2) using 2
  --> ⊢ 0 = (∫ (x : X), 1 / ‖x i - C z‖ * f x ^ 2) - ∫ (a : X), 1 / ‖a i - C z‖ * f a ^ 2 ∂volume
  exact (sub_self _).symm
 choose u t U using R
 --> u : Fin 6 → ℝ → ℝ → ℝ;  t : ∀ (i : Fin 6) (z : ℝ), Tendsto (u i z) (𝓝[>] 0) (𝓝 0)
 --> U : ∀ (i : Fin 6) (z e : ℝ), 0 < e → HI (fun x => 1 / ‖x i - C z‖ * f x ^ 2 - 1 / ro e z (x i) * f x ^ 2) (u i z e)
 have T:=((tendsto_finset_sum univ fun i _=>(t i (-1.4)).add (t i 1.4)).const_mul 4).const_add (states.energy f)
 --> T : Tendsto (fun x => states.energy f + 4 * ∑ c, (u c (-1.4) x + u c 1.4 x)) (𝓝[>] 0) (𝓝 (states.energy f + 4 * ∑ c, (0 + 0)))
 simp only [add_zero,sum_const_zero,mul_zero] at T
 --> T : Tendsto (fun x => states.energy f + 4 * ∑ c, (u c (-1.4) x + u c 1.4 x)) (𝓝[>] 0) (𝓝 (states.energy f))
 refine ge_of_tendsto T (eventually_nhdsWithin_of_forall fun e (h:0<e)=>?_)
 --> e : ℝ;  h : 0 < e
 --> ⊢ 6 * par 3 - par 1 ^ 2 - par 2 ^ 2 / 2 + 40 / 7 ≤ states.energy f + 4 * ∑ c, (u c (-1.4) e + u c 1.4 e)
 choose g I l using kin h s K
 --> g : Fin 6 → Fin 3 → X → ℝ;  I : ∀ (i : Fin 6) (k : Fin 3), HI (g i k) 0
 --> l : ∀ (i : Fin 6) (k : Fin 3) (x : X), Y e k (x i) * f x ^ 2 ≤ D f i k x ^ 2 / 2 + g i k x
 have A:=(E.add ((HI.sum univ fun i _=>(U i (-1.4) e h).add (U i 1.4 e h)).mul 4)).add (HI.sum univ fun i _=>HI.sum univ fun k _=>I i k)
 --> A : HI (fun x => ∑ i, ∑ k, D f i k x ^ 2 / 2 + (V x + 40 / 7) * f x ^ 2 + 4 * ∑ i, (1 / ‖x i - C (-1.4)‖ * f x ^ 2 - 1 / ro e (-1.4) (x i) * f x ^ 2 + (1 / ‖x i - C 1.4‖ * f x ^ 2 - 1 / ro e 1.4 (x i) * f x ^ 2)) + ∑ i, ∑ i_1, g i i_1 x) (states.energy f + 4 * ∑ i, (u i (-1.4) e + u i 1.4 e) + ∑ i, ∑ i, 0)
 have B:=N.mul (6*par 3-par 1^2-par 2^2/2+40/7)
 --> B : HI (fun x => (6 * par 3 - par 1 ^ 2 - par 2 ^ 2 / 2 + 40 / 7) * f x ^ 2) ((6 * par 3 - par 1 ^ 2 - par 2 ^ 2 / 2 + 40 / 7) * 1)
 have:=integral_mono_ae B.i A.i (aen.mono fun x ne=>by
  --> x : X;  ne : ∀ (i j : Fin 6), j < i → x i ≠ x j
  --> ⊢ (fun x => (… + 40 / 7) * f x ^ 2) x ≤ (fun x => ∑ i, ∑ k, D f i k x ^ 2 / 2 + (V x + 40 / 7) * f x ^ 2 + 4 * ∑ i, (1 / ‖x i - C (-1.4)‖ * f x ^ 2 - 1 / ro e (-1.4) (x i) * f x ^ 2 + (1 / ‖x i - C 1.4‖ * f x ^ 2 - 1 / ro e 1.4 (x i) * f x ^ 2)) + ∑ i, ∑ i_1, g i i_1 x) x
  choose n s L w using fun i=>loc2 h F (x i)
  --> n : Fin 6 → ℕ;  s : Fin 6 → Bool;  L : ∀ (i : Fin 6), Loc (n i) (s i) (x i)
  --> w : ∀ (i : Fin 6), par 3 ≤ ∑ k, Y e k (x i) - 4 / ro e (-1.4) (x i) - 4 / ro e 1.4 (x i) + WW (n i)
  have a:=mul_le_mul_of_nonneg_right (add_le_add (rep F L ne) (sum_le_sum (s:=univ) fun i _=>w i)) (sq_nonneg (f x))
  --> a : (∑ i, WW (n i) - par 1 ^ 2 - par 2 ^ 2 / 2 + ∑ i, par 3) * f x ^ 2 ≤ ((∑ i, ∑ j, if j < i then 1 / ‖x i - x j‖ else 0) + ∑ i, (∑ k, Y e k (x i) - 4 / ro e (-1.4) (x i) - 4 / ro e 1.4 (x i) + WW (n i))) * f x ^ 2
  have b:=sum_le_sum (s:=univ) fun i _=>sum_le_sum (s:=univ) fun k _=>l i k x
  --> b : ∑ i, ∑ i_1, Y e i_1 (x i) * f x ^ 2 ≤ ∑ i, ∑ i_1, (D f i i_1 x ^ 2 / 2 + g i i_1 x)
  simp only [V,Fin.sum_univ_six,Fin.sum_univ_three] at a b ⊢
  linear_combination a+b)
 --> this : ∫ (x : Fin 6 → Space), (6 * par 3 - par 1 ^ 2 - par 2 ^ 2 / 2 + 40 / 7) * f x ^ 2 ≤ ∫ (x : Fin 6 → Space), ∑ i, ∑ k, D f i k x ^ 2 / 2 + (V x + 40 / 7) * f x ^ 2 + 4 * ∑ i, (1 / ‖x i - C (-1.4)‖ * f x ^ 2 - 1 / ro e (-1.4) (x i) * f x ^ 2 + (1 / ‖x i - C 1.4‖ * f x ^ 2 - 1 / ro e 1.4 (x i) * f x ^ 2)) + ∑ i, ∑ i_1, g i i_1 x
 rw [A.e,B.e] at this;/-> this : … * 1 ≤ states.energy f + 4 * ∑ i, (u i (-1.4) e + u i 1.4 e) + ∑ i, ∑ i, 0 -/ simpa using this
theorem main : Facts → Claim (-40.7361) ∧ ¬Claim (-27.6753) := by
 intro F
 --> F : Facts
 have b (E:ℝ) (h:∃ψ:Fin 2→X→ℝ,∀c:Fin 2→ℝ,∑a,c a^2=1→states.IsState (∑a,c a•ψ a) ∧ states.energy (∑a,c a•ψ a)≤ E) : -40.7361≤ E := by
  obtain ⟨p,h⟩:=h
  --> p : Fin 2 → X → ℝ
  --> h : ∀ (c : Fin 2 → ℝ), ∑ a, c a ^ 2 = 1 → states.IsState (∑ a, c a • p a) ∧ states.energy (∑ a, c a • p a) ≤ E
  have k:=h ![1,0] (by simp)
  --> k : states.IsState (∑ a, ![1, 0] a • p a) ∧ states.energy (∑ a, ![1, 0] a • p a) ≤ E
  exact F.2.2.2.2.2.2.1.2.trans ((lower F k.1).trans k.2)
 have u:quantity≤ par 0 := csInf_le ⟨_,b⟩ (upper F)
 exact ⟨le_csInf ⟨_,upper F⟩ b,not_le.2 (u.trans_lt F.2.2.2.2.2.2.1.1)⟩
```
